# BeBH₃⁺: inverse square: bounds proved in Lean

## Problem

I want rigorous lower and upper bounds on the electrons' inverse square distance from a nucleus in the ground state of the cluster BeBH₃⁺. That is the mean of Σ 1/rᵢ², where rᵢ is electron i's distance from the hydrogen nucleus at (-0.541, 0.087, 1.955), in bohr⁻². The Hamiltonian is the nonrelativistic Coulomb one, with fixed point nuclei, whose positions the Lean file below gives in bohr. If the lowest level is degenerate, I want the least value over its real wave functions.

## Result

The exact value is between 0 and 49.5011.

## The claim in Lean 4

```lean
import Mathlib

open MeasureTheory

abbrev Space := EuclideanSpace ℝ (Fin 3)

/-- `N` quantum particles: their masses, their potential energy, and a condition on their wave function. -/
structure Particles (N : ℕ) where
  mass : Fin N → ℝ
  potential : (Fin N → Space) → ℝ
  Allowed : ((Fin N → Space) → ℝ) → Prop

def Particles.IsState {N : ℕ} (S : Particles N) (ψ : (Fin N → Space) → ℝ) : Prop :=
  ContDiff ℝ (⊤ : ℕ∞) ψ ∧ HasCompactSupport ψ ∧ S.Allowed ψ ∧ ∫ x, ψ x ^ 2 = 1

noncomputable def kinetic {N : ℕ} (mass : Fin N → ℝ) (ψ : (Fin N → Space) → ℝ)
    (x : Fin N → Space) : ℝ :=
  ∑ i, ∑ k, fderiv ℝ ψ x (Pi.single i (EuclideanSpace.single k 1)) ^ 2 / (2 * mass i)

noncomputable def Particles.energy {N : ℕ} (S : Particles N) (ψ : (Fin N → Space) → ℝ) : ℝ :=
  ∫ x, (kinetic S.mass ψ x + S.potential x * ψ x ^ 2)

noncomputable def Particles.groundEnergy {N : ℕ} (S : Particles N) : ℝ :=
  sInf (S.energy '' {ψ | S.IsState ψ})

/-- The Pauli principle for electrons, of which the first `up` have spin up and the rest spin down. -/
def Pauli {N : ℕ} (up : ℕ) (ψ : (Fin N → Space) → ℝ) : Prop :=
  ∀ i j : Fin N, i ≠ j → (i.val < up ↔ j.val < up) → ∀ x, ψ (x ∘ Equiv.swap i j) = -ψ x

/-- The Coulomb energy of electrons at `x`, among nuclei given as (charge, position). -/
noncomputable def coulomb {N : ℕ} (nuclei : List (ℝ × Space)) (x : Fin N → Space) : ℝ :=
  ∑ i, ((∑ j ∈ Finset.Iio i, 1 / ‖x i - x j‖) - (nuclei.map fun n => n.1 / ‖x i - n.2‖).sum)

/-- The Coulomb repulsion of the nuclei, with each pair counted once. -/
noncomputable def nuclearRepulsion : List (ℝ × Space) → ℝ
  | [] => 0
  | n :: rest => (rest.map fun m => n.1 * m.1 / ‖n.2 - m.2‖).sum + nuclearRepulsion rest

/-- `N` electrons, `up` of them with spin up, among fixed nuclei. -/
noncomputable def molecule (N up : ℕ) (nuclei : List (ℝ × Space)) : Particles N where
  mass _ := 1
  potential x := coulomb nuclei x + nuclearRepulsion nuclei
  Allowed := Pauli up

/-- The same particles, with a further condition on their wave function. -/
def Particles.restrict {N : ℕ} (S : Particles N) (P : ((Fin N → Space) → ℝ) → Prop) : Particles N :=
  { S with Allowed := fun ψ => S.Allowed ψ ∧ P ψ }

/-- The same particles, with `V` added to their potential energy. -/
def Particles.perturb {N : ℕ} (S : Particles N) (V : (Fin N → Space) → ℝ) : Particles N :=
  { S with potential := fun x => S.potential x + V x }

/-- The energy levels, by the min-max principle. They are counted from 0, with multiplicity. -/
noncomputable def Particles.level {N : ℕ} (S : Particles N) (k : ℕ) : ℝ :=
  sInf {E | ∃ ψ : Fin (k + 1) → (Fin N → Space) → ℝ, ∀ c : Fin (k + 1) → ℝ, ∑ a, c a ^ 2 = 1 →
    S.IsState (∑ a, c a • ψ a) ∧ S.energy (∑ a, c a • ψ a) ≤ E}

noncomputable def mean {N : ℕ} (f ψ : (Fin N → Space) → ℝ) : ℝ :=
  ∫ x, f x * ψ x ^ 2

/-- The value of `A` in the ground state, or its least value if there are several: the lower limit of
`A ψ` as the energy of `ψ` tends to the lowest. -/
noncomputable def Particles.groundValue {N : ℕ} (S : Particles N) (A : ((Fin N → Space) → ℝ) → ℝ) : ℝ :=
  sSup {a | ∃ ε > 0, ∀ ψ, S.IsState ψ → S.energy ψ ≤ S.groundEnergy + ε → a ≤ A ψ}

noncomputable def nuclei : List (ℝ × Space) :=
  [(5, !₂[-0.135, -1.175, 0]), (4, !₂[0.226, 2.221, 0]), (1, !₂[-0.541, 0.087, -1.955]),
   (1, !₂[-0.541, 0.087, 1.955]), (1, !₂[0.852, -3.178, 0])]

noncomputable def quantity : ℝ :=
  (molecule 11 6 nuclei).groundValue (mean fun x => ∑ i, 1 / ‖x i - !₂[-0.541, 0.087, 1.955]‖ ^ 2)

def Claim (bound : ℝ) : Prop :=
  bound ≤ quantity
```

## Numerical facts

These assertions were checked in ball arithmetic. The proof assumes them, as the proposition `Facts` about exact real numbers, with their definitions in the namespace `Numerics`. A body of `...` stands for an array in the certificate.

```python
def U(i:Nat)->Real: ...
def G(i:Nat)->Real: ...
def RR(i:Nat)->Real: ...
def HA(i:Nat)->Real: ...
def HB(i:Nat)->Real: ...
def pt(i:Nat)->Real:
    return 2.3*(real(i)/360000)**2
@table(360000)
def l1(i:Nat)->Real:
    return min(min(pt(i)*pt(i),pt(i)*pt(i+1)),min(pt(i+1)*pt(i),pt(i+1)*pt(i+1)))
@table(360000)
def h1(i:Nat)->Real:
    return max(max(pt(i)*pt(i),pt(i)*pt(i+1)),max(pt(i+1)*pt(i),pt(i+1)*pt(i+1)))
@table(360000)
def l2(i:Nat)->Real:
    return min(min((50000000/100000000)*l1(i),(50000000/100000000)*h1(i)),min((50000000/100000000)*l1(i),(50000000/100000000)*h1(i)))
@table(360000)
def h2(i:Nat)->Real:
    return max(max((50000000/100000000)*l1(i),(50000000/100000000)*h1(i)),max((50000000/100000000)*l1(i),(50000000/100000000)*h1(i)))
@table(360000)
def l3(i:Nat)->Real:
    return exp(l2(i))
@table(360000)
def h3(i:Nat)->Real:
    return exp(h2(i))
@table(360000)
def l4(i:Nat)->Real:
    return min(min((-30000000/100000000)*l1(i),(-30000000/100000000)*h1(i)),min((-30000000/100000000)*l1(i),(-30000000/100000000)*h1(i)))
@table(360000)
def h4(i:Nat)->Real:
    return max(max((-30000000/100000000)*l1(i),(-30000000/100000000)*h1(i)),max((-30000000/100000000)*l1(i),(-30000000/100000000)*h1(i)))
# Left out here: 93 repetitive lines, which define l5, h5, l6, h6, l7, h7, l8, h8, l9, h9, l10, h10 and more.

@table(360000)
def h20(i:Nat)->Real:
    return h14(i)+h15(i)
# Left out here: 360 repetitive lines, which define l21, h21, l22, h22, l23, h23, l24, h24, l25, h25, l26, h26 and more.

@table(360000)
def l81(i:Nat)->Real:
    return (529000000/100000000)-h1(i)
@table(360000)
def h81(i:Nat)->Real:
    return (529000000/100000000)-l1(i)
@table(360000)
def l82(i:Nat)->Real:
    return min(min((10381569/100000000)*l81(i),(10381569/100000000)*h81(i)),min((10381569/100000000)*l81(i),(10381569/100000000)*h81(i)))
@table(360000)
def h82(i:Nat)->Real:
    return max(max((10381569/100000000)*l81(i),(10381569/100000000)*h81(i)),max((10381569/100000000)*l81(i),(10381569/100000000)*h81(i)))
@table(360000)
def l83(i:Nat)->Real:
    return (1/h82(i))**0*exp(-(1/l82(i))) if 0.0001<l82(i) else 0
@table(360000)
def h83(i:Nat)->Real:
    return (1/l82(i))**0*exp(-(1/h82(i))) if 0.0001<l82(i) else factorial(0+3)*abs(h82(i))**3
@table(360000)
def l84(i:Nat)->Real:
    return (1/h82(i))**2*exp(-(1/l82(i))) if 0.0001<l82(i) else 0
@table(360000)
def h84(i:Nat)->Real:
    return (1/l82(i))**2*exp(-(1/h82(i))) if 0.0001<l82(i) else factorial(2+3)*abs(h82(i))**3
@table(360000)
def l85(i:Nat)->Real:
    return min(min((10381569/100000000)*l84(i),(10381569/100000000)*h84(i)),min((10381569/100000000)*l84(i),(10381569/100000000)*h84(i)))
@table(360000)
def h85(i:Nat)->Real:
    return max(max((10381569/100000000)*l84(i),(10381569/100000000)*h84(i)),max((10381569/100000000)*l84(i),(10381569/100000000)*h84(i)))
@table(360000)
def l86(i:Nat)->Real:
    return (1/h82(i))**4*exp(-(1/l82(i))) if 0.0001<l82(i) else 0
@table(360000)
def h86(i:Nat)->Real:
    return (1/l82(i))**4*exp(-(1/h82(i))) if 0.0001<l82(i) else factorial(4+3)*abs(h82(i))**3
@table(360000)
def l87(i:Nat)->Real:
    return (1/h82(i))**3*exp(-(1/l82(i))) if 0.0001<l82(i) else 0
@table(360000)
def h87(i:Nat)->Real:
    return (1/l82(i))**3*exp(-(1/h82(i))) if 0.0001<l82(i) else factorial(3+3)*abs(h82(i))**3
@table(360000)
def l88(i:Nat)->Real:
    return min(min((2)*l87(i),(2)*h87(i)),min((2)*l87(i),(2)*h87(i)))
@table(360000)
def h88(i:Nat)->Real:
    return max(max((2)*l87(i),(2)*h87(i)),max((2)*l87(i),(2)*h87(i)))
@table(360000)
def l89(i:Nat)->Real:
    return l86(i)-h88(i)
@table(360000)
def h89(i:Nat)->Real:
    return h86(i)-l88(i)
@table(360000)
def l90(i:Nat)->Real:
    return min(min((10381569/100000000)*l89(i),(10381569/100000000)*h89(i)),min((10381569/100000000)*l89(i),(10381569/100000000)*h89(i)))
@table(360000)
def h90(i:Nat)->Real:
    return max(max((10381569/100000000)*l89(i),(10381569/100000000)*h89(i)),max((10381569/100000000)*l89(i),(10381569/100000000)*h89(i)))
@table(360000)
def l91(i:Nat)->Real:
    return min(min((10381569/100000000)*l90(i),(10381569/100000000)*h90(i)),min((10381569/100000000)*l90(i),(10381569/100000000)*h90(i)))
@table(360000)
def h91(i:Nat)->Real:
    return max(max((10381569/100000000)*l90(i),(10381569/100000000)*h90(i)),max((10381569/100000000)*l90(i),(10381569/100000000)*h90(i)))
@table(360000)
def l92(i:Nat)->Real:
    return min(min(l83(i)*l24(i),l83(i)*h24(i)),min(h83(i)*l24(i),h83(i)*h24(i)))
@table(360000)
def h92(i:Nat)->Real:
    return max(max(l83(i)*l24(i),l83(i)*h24(i)),max(h83(i)*l24(i),h83(i)*h24(i)))
# Left out here: 66 repetitive lines, which define l93, h93, l94, h94, l95, h95, l96, h96, l97, h97, l98, h98 and more.

@table(360000)
def l104(i:Nat)->Real:
    return l69(i)-(1)
@table(360000)
def h104(i:Nat)->Real:
    return h69(i)-(1)
@table(360000)
def l105(i:Nat)->Real:
    return min(min(l103(i)*l104(i),l103(i)*h104(i)),min(h103(i)*l104(i),h103(i)*h104(i)))
@table(360000)
def h105(i:Nat)->Real:
    return max(max(l103(i)*l104(i),l103(i)*h104(i)),max(h103(i)*l104(i),h103(i)*h104(i)))
@table(360000)
def l106(i:Nat)->Real:
    return (1)+l105(i)
@table(360000)
def h106(i:Nat)->Real:
    return (1)+h105(i)
# Left out here: 48 repetitive lines, which define l107, h107, l108, h108, l109, h109, l110, h110, l111, h111, l112, h112 and more.

@table(360000)
def l115(i:Nat)->Real:
    return min(min(l92(i)*pt(i),l92(i)*pt(i+1)),min(h92(i)*pt(i),h92(i)*pt(i+1)))
@table(360000)
def h115(i:Nat)->Real:
    return max(max(l92(i)*pt(i),l92(i)*pt(i+1)),max(h92(i)*pt(i),h92(i)*pt(i+1)))
@table(360000)
def l116(i:Nat)->Real:
    return l114(i)+l115(i)
@table(360000)
def h116(i:Nat)->Real:
    return h114(i)+h115(i)
def vv(Y:Real)->Real:
    return (5/(2.362-Y)+4/(2.993-Y)+1/(3.91-Y)+1/(4.052-Y))
def yy(i:Nat)->Real:
    return U(i//20)-h92(i)*vv(pt(i+1))
@table(18001)
def ww(i:Nat)->Real:
    return U(i)+HA(i)**2+HB(i)**2
assert all(0<=l24(i) for i in range(360000))
assert all(G(i//20)<=0 or G(i//20)<=l92(i) for i in range(360000))
assert all(pt(i+1)<=RR(i//20) and pt(i+1)<=2.31 for i in range(360000))
assert all(h116(i)<=yy(i)*l1(i) and h116(i)<=yy(i)*h1(i) for i in range(360000))
assert 0.189036<=U(18000)
assert all(5.5*(ww(i)+ww(j))+110*(HA(i)*HA(j)+HB(i)*HB(j))-55*((G(i)+G(j))/(RR(i)+RR(j)) if i<18000 and j<18000 else 0)<=49.5 for i in range(18001) for j in range(18001))
assert all(0<=vv(pt(i+1)) for i in range(360000))
```

The certificate's arrays, by value or by size: U: 18001; G: 18001; RR: 18001; HA: 18001; HB: 18001.

## Proof

Comments that start with `-->` or `/->` are Lean's own output: what is new in the first goal and its hypotheses before the next tactic, apart from very long entries. In them, … is a subterm that hasn't changed since that goal or hypothesis was last shown.

```lean
noncomputable section
open Filter Topology Function
abbrev X := Fin 11 → Space
abbrev Sm {A B:Type} [NormedAddCommGroup A] [NormedSpace ℝ A] [NormedAddCommGroup B] [NormedSpace ℝ B] (f:A→B) := ContDiff ℝ (⊤:ℕ∞) f
def T (f:X→ℝ) := ContDiff ℝ (⊤:ℕ∞) f ∧ HasCompactSupport f
abbrev bb (k:Fin 3):Space := EuclideanSpace.single k 1
def ee (i:Fin 11) (k:Fin 3):X := Pi.single i (bb k)
def d (f:X→ℝ) (i:Fin 11) (k:Fin 3) (x:X) := fderiv ℝ f x (ee i k)
instance : (volume:Measure X).IsAddHaarMeasure := Measure.pi.isAddHaarMeasure _
lemma ln {A:Type} [NormedAddCommGroup A] [NormedSpace ℝ A] {f:A→ℝ} (h:Sm f) (x v:A) : HasDerivAt (fun t:ℝ=>f (x+t•v)) (fderiv ℝ f x v) 0 :=
 (h.differentiable (by simp) x).hasFDerivAt.hasLineDerivAt v
lemma dq {f:X→ℝ} (h:ContDiff ℝ (⊤:ℕ∞) f) {x i k a} (H:HasDerivAt (fun t:ℝ=>f (x+t•ee i k)) a 0) : d f i k x=a := (ln h _ _).unique H
lemma dm {f g:X→ℝ} (h:Sm f) (H:Sm g) (i k x) : d (fun x=>f x*g x) i k x=d f i k x*g x+f x*d g i k x := by
 rw [dq (h.mul H) ((ln h _ _).mul (ln H _ _))];/-> ⊢ (fderiv ℝ f x) (ee i k) * g (x + 0 • ee i k) + f (x + 0 • ee i k) * (fderiv ℝ g x) (ee i k) = d f i k x * g x + f x * d g i k x -/ simp [d]
lemma T.c {f} (h:T f) : Continuous f := h.1.continuous
lemma T.i {f} (h:T f) : Integrable f := h.c.integrable_of_hasCompactSupport h.2
lemma T.m {f g} (h:T f) (H:ContDiff ℝ (⊤:ℕ∞) g) : T (fun x=>g x*f x) := ⟨H.mul h.1,h.2.mul_left⟩
lemma T.s {f} (h:T f) : T (fun x=>f x^2) := by simpa only [sq] using h.m h.1
lemma T.D {f} (h:T f) (i k) : T (d f i k) := ⟨(h.1.fderiv_right (by simp)).clm_apply contDiff_const,h.2.fderiv_apply ℝ _⟩
def I (f:X→ℝ) (a:ℝ) := Integrable f ∧ ∫ x,f x=a
lemma ii {f:X→ℝ} (h:Integrable f) : I f (∫ x,f x) := ⟨h,rfl⟩
lemma I.add {f g a b} (h:I f a) (H:I g b) : I (fun x=>f x+g x) (a+b) := ⟨h.1.add H.1,by rw [integral_add h.1 H.1,h.2,H.2]⟩
lemma I.sub {f g a b} (h:I f a) (H:I g b) : I (fun x=>f x-g x) (a-b) := ⟨h.1.sub H.1,by rw [integral_sub h.1 H.1,h.2,H.2]⟩
lemma I.m {f a} (h:I f a) (c:ℝ) : I (fun x=>c*f x) (c*a) := ⟨h.1.const_mul c,by rw [integral_const_mul,h.2]⟩
lemma I.sum {n} {f:Fin n→X→ℝ} {a:Fin n→ℝ} (h:∀i,I (f i) (a i)) (s:Finset (Fin n)) : I (fun x=>∑i∈s,f i x) (∑i∈s,a i) := ⟨integrable_finset_sum _ fun i _=>(h i).1,by rw [integral_finset_sum _ fun i _=>(h i).1];/-> ⊢ ∑ i ∈ s, ∫ (a : X), f i a = ∑ i ∈ s, a i -/ simp only [(h _).2]⟩
lemma I.le {f g a b} (h:I f a) (H:I g b) (l:∀x,f x≤g x) : a≤b := h.2 ▸ H.2 ▸ integral_mono h.1 H.1 l
lemma I.e {f g a} (h:I f a) (l:∀x,f x=g x) : I g a := funext l ▸ h
lemma T.z {f} (h:T f) (i k) : I (d f i k) 0 := by
 refine ⟨(h.D i k).i,?_⟩
 --> ⊢ ∫ (x : X), d f i k x = 0
 have := integral_mul_fderiv_eq_neg_fderiv_mul_of_integrable (μ:=volume) (f:=fun _:X=>(1:ℝ)) (g:=f) (v:=ee i k) (by simp) ((h.D i k).i.const_mul 1) (h.i.const_mul 1) (by simp) (fun x _=>h.1.differentiable (by simp) x)
 --> this : ∫ (x : X), 1 * (fderiv ℝ f x) (ee i k) = -∫ (x : X), (fderiv ℝ (fun x => 1) x) (ee i k) * f x
 simpa [d] using this
def Z (i:Fin 11) (z:X→Space) := ContDiff ℝ (⊤:ℕ∞) z ∧ ∀x k (t:ℝ),z (x+t•ee i k)=z x+t•bb k
lemma zc (i c) : Z i (fun x=>x i-c) := ⟨by fun_prop,by intros;simp [ee];/-> x✝ : X;  k✝ : Fin 3;  t✝ : ℝ  ⊢ x✝ i + t✝ • bb k✝ - c = x✝ i - c + t✝ • bb k✝ -/ abel⟩
lemma ns (y:Space) : ‖y‖^2=∑k,y k^2 := by simp [EuclideanSpace.norm_sq_eq]
lemma Z.s {i z} (h:Z i z) : ContDiff ℝ (⊤:ℕ∞) (fun x=>‖z x‖^2) := h.1.norm_sq ℝ
lemma Z.k {i z} (h:Z i z) (k) : ContDiff ℝ (⊤:ℕ∞) (fun x=>z x k) := contDiff_euclidean.1 h.1 k
lemma Z.ds {i z} (h:Z i z) (x k) : HasDerivAt (fun t:ℝ=>‖z (x+t•ee i k)‖^2) (2*z x k) 0 := by
 simpa [h.2,EuclideanSpace.inner_single_right] using (((hasDerivAt_id' (0:ℝ)).smul_const (bb k)).const_add (z x)).norm_sq
lemma reg {i z f} (h:Z i z) (H:T f) {e:ℝ} (he:0<e) : I (fun x=>(∑k,z x k*d f i k x)/(‖z x‖^2+e)+f x*((‖z x‖^2+3*e)/(‖z x‖^2+e)^2)) 0 := by
 have p (x) : ‖z x‖^2+e≠0 := by positivity
 have s (k) : Sm (fun x=>z x k/(‖z x‖^2+e)) := (h.k k).div (h.s.add contDiff_const) p
 have A := I.sum (fun k=>(H.m (s k)).z i k) .univ
 --> A : I (fun x => ∑ i_1, d (fun x => (z x).ofLp i_1 / (‖z x‖ ^ 2 + e) * f x) i i_1 x) (∑ i, 0)
 rw [Finset.sum_const_zero] at A
 --> A : I (fun x => ∑ i_1, d (fun x => (z x).ofLp i_1 / (‖z x‖ ^ 2 + e) * f x) i i_1 x) 0
 refine A.e fun x=>?_
 --> x : X  ⊢ ∑ i_1, d (fun x => (z x).ofLp i_1 / (‖z x‖ ^ 2 + e) * f x) i i_1 x = …
 have a (k) : HasDerivAt (fun t:ℝ=>z (x+t•ee i k) k) 1 0 := by simpa [h.2] using (hasDerivAt_id' (0:ℝ)).const_add (z x k)
 have b (k) := dq (s k) ((a k).div ((h.ds x k).add_const e) (p _))
 --> b : ∀ (k : Fin 3), d (fun x => (z x).ofLp k / (‖z x‖ ^ 2 + e)) i k x = (1 * (‖z (x + 0 • ee i k)‖ ^ 2 + e) - (z (x + 0 • ee i k)).ofLp k * (2 * (z x).ofLp k)) / (‖z (x + 0 • ee i k)‖ ^ 2 + e) ^ 2
 simp only [dm (s _) H.1,b,zero_smul,add_zero,Fin.sum_univ_three]
 field_simp
 --> ⊢ (‖z x‖ ^ 2 + e - (z x).ofLp 0 ^ 2 * 2) * f x + (‖z x‖ ^ 2 + e) * (z x).ofLp 0 * d f i 0 x + (f x * (‖z x‖ ^ 2 + e - 2 * (z x).ofLp 1 ^ 2) + (‖z x‖ ^ 2 + e) * (z x).ofLp 1 * d f i 1 x) + (f x * (‖z x‖ ^ 2 + e - 2 * (z x).ofLp 2 ^ 2) + (‖z x‖ ^ 2 + e) * (z x).ofLp 2 * d f i 2 x) = (‖z x‖ ^ 2 + e) * ((z x).ofLp 0 * d f i 0 x + (z x).ofLp 1 * d f i 1 x + (z x).ofLp 2 * d f i 2 x) + f x * (‖z x‖ ^ 2 + e * 3)
 simp only [ns,Fin.sum_univ_three];ring
def ki (f:X→ℝ) (i:Fin 11) (x:X) := ∑k,d f i k x^2/2
lemma kp (f i x) : 0≤ki f i x := by unfold ki;/-> ⊢ 0 ≤ ∑ k, d f i k x ^ 2 / 2 -/ positivity
def K (f:X→ℝ) := ∫x,∑i,ki f i x
def N (f:X→ℝ) := ∫x,f x^2
lemma Kp (f) : 0≤K f := integral_nonneg fun _=>Finset.sum_nonneg fun _ _=>kp ..
lemma Np (f) : 0≤N f := integral_nonneg fun _=>sq_nonneg _
lemma T.k1 {f} (h:T f) (i) : Integrable (ki f i) := integrable_finset_sum _ fun k _=>(h.D i k).s.i.div_const 2
lemma T.k {f} (h:T f) : I (fun x=>∑i,ki f i x) (K f) := ii (integrable_finset_sum _ fun i _=>h.k1 i)
lemma T.n {f} (h:T f) : I (fun x=>f x^2) (N f) := ii h.s.i
lemma T.ds {f} (h:T f) (i k x) : d (fun x=>f x^2) i k x=2*f x*d f i k x := by simp only [sq,dm h.1 h.1];/-> ⊢ d f i k x * f x + f x * d f i k x = 2 * f x * d f i k x -/ ring
lemma hr {i z f} (h:Z i z) (H:T f) {e:ℝ} (he:0<e) : Integrable (fun x=>1/(‖z x‖^2+e)*f x^2) ∧ ∫x,1/(‖z x‖^2+e)*f x^2≤8*K f := by
 have a : Integrable (fun x=>1/(‖z x‖^2+e)*f x^2) := (H.s.m (contDiff_const.div (h.s.add contDiff_const) fun x=>by positivity)).i
 refine ⟨a,((ii a).le ((H.k.m 8).add ((reg h H.s he).m 2)) fun x=>?_).trans (by simp)⟩
 --> x : X
 --> ⊢ 1 / (‖z x‖ ^ 2 + e) * f x ^ 2 ≤ 8 * ∑ i, ki f i x + 2 * ((∑ k, (z x).ofLp k * d (fun x => f x ^ 2) i k x) / (‖z x‖ ^ 2 + e) + f x ^ 2 * ((‖z x‖ ^ 2 + 3 * e) / (‖z x‖ ^ 2 + e) ^ 2))
 have b := Finset.single_le_sum (fun j _=>kp f j x) (Finset.mem_univ i)
 --> b : ki f i x ≤ ∑ x_1, ki f x_1 x
 grw [←b]
 --> ⊢ 1 / (‖z x‖ ^ 2 + e) * f x ^ 2 ≤ 8 * ki f i x + …
 have c : 0≤(∑k,(2*d f i k x+z x k*f x/(‖z x‖^2+e))^2)+5*e*f x^2/(‖z x‖^2+e)^2 := by positivity
 refine sub_nonneg.1 (c.trans_eq ?_)
 --> ⊢ ∑ k, (2 * d f i k x + (z x).ofLp k * f x / (‖z x‖ ^ 2 + e)) ^ 2 + 5 * e * f x ^ 2 / (‖z x‖ ^ 2 + e) ^ 2 = … - 1 / (‖z x‖ ^ 2 + e) * f x ^ 2
 simp only [ki,H.ds,Fin.sum_univ_three];field_simp
 simp only [ns,Fin.sum_univ_three];ring
def ep (n:ℕ):ℝ := 1/(n+1)
lemma epp (n) : 0<ep n := by unfold ep;positivity
lemma ept : Tendsto ep atTop (𝓝 0) := tendsto_one_div_add_atTop_nhds_zero_nat
lemma hardy {i z f} (h:Z i z) (H:T f) : Integrable (fun x=>1/‖z x‖^2*f x^2) ∧ ∫x,1/‖z x‖^2*f x^2≤8*K f := by
 have m := h.1.continuous.measurable
 --> m : Measurable z
 have m' := H.c.measurable
 --> m' : Measurable f
 have a : ∫⁻x,ENNReal.ofReal (1/‖z x‖^2*f x^2)≤.ofReal (8*K f) := by
  refine le_trans (lintegral_mono fun x=>?_) ((lintegral_liminf_le (u:=atTop) (f:=fun n x=>ENNReal.ofReal (1/(‖z x‖^2+ep n)*f x^2)) (fun n=>by fun_prop)).trans ?_)
  --> x : X  ⊢ … ≤ liminf (fun i => ENNReal.ofReal (1 / (‖z x‖ ^ 2 + ep i) * f x ^ 2)) atTop
  · by_cases c:z x=0
    --> c : z x = 0
    · simp [c]
    --> c : ¬z x = 0
    refine le_trans (by simp) (ENNReal.tendsto_ofReal (((tendsto_const_nhds (x:=(1:ℝ))).div (ept.const_add (‖z x‖^2)) (by simpa)).mul_const (f x^2))).liminf_eq.ge
  --> ⊢ liminf (fun i => ∫⁻ (a : X), ENNReal.ofReal (1 / (‖z a‖ ^ 2 + ep i) * f a ^ 2)) atTop ≤ ENNReal.ofReal (8 * K f)
  · refine liminf_le_of_frequently_le' (.of_forall fun n=>?_)
    --> n : ℕ  ⊢ ∫⁻ (a : X), ENNReal.ofReal (1 / (‖z a‖ ^ 2 + ep n) * f a ^ 2) ≤ ENNReal.ofReal (8 * K f)
    have p := epp n
    --> p : 0 < ep n
    rw [←ofReal_integral_eq_lintegral_ofReal (hr h H p).1 (.of_forall fun x=>by dsimp;/-> x : X  ⊢ 0 ≤ 1 / (‖z x‖ ^ 2 + ep n) * f x ^ 2 -/ positivity)]
    --> ⊢ ENNReal.ofReal (∫ (x : X), 1 / (‖z x‖ ^ 2 + ep n) * f x ^ 2) ≤ ENNReal.ofReal (8 * K f)
    exact ENNReal.ofReal_le_ofReal (hr h H p).2
 have p : 0≤ᵐ[volume] fun x=>1/‖z x‖^2*f x^2 := .of_forall fun x=>by dsimp;/-> x : X  ⊢ 0 ≤ 1 / ‖z x‖ ^ 2 * f x ^ 2 -/ positivity
 have b : Integrable (fun x=>1/‖z x‖^2*f x^2) := ⟨Measurable.aestronglyMeasurable (by fun_prop),(hasFiniteIntegral_iff_ofReal p).2 (a.trans_lt ENNReal.ofReal_lt_top)⟩
 rw [←ofReal_integral_eq_lintegral_ofReal b p] at a
 --> a : ENNReal.ofReal (∫ (x : X), 1 / ‖z x‖ ^ 2 * f x ^ 2) ≤ ENNReal.ofReal (8 * K f)
 exact ⟨b,(ENNReal.ofReal_le_ofReal_iff (by linarith [Kp f])).1 a⟩
lemma im {f g w:X→ℝ} (h:T f) (hw:Integrable w) (hg:Continuous g) (z:∀x,x∉tsupport f→ g x*w x=0) : Integrable (fun x=>g x*w x) :=
 (hw.integrableOn.continuousOn_mul hg.continuousOn h.2).integrable_of_forall_notMem_eq_zero z
lemma z0 {f:X→ℝ} {x} (h:x∉tsupport f) : f x=0 := image_eq_zero_of_notMem_tsupport h
lemma z1 {f:X→ℝ} {x} (h:x∉tsupport f) (i k) : d f i k x=0 := by simp [d,fderiv_of_notMem_tsupport ℝ h]
lemma sing {i z f} (h:Z i z) (H:T f) : Integrable (fun x=>f x/‖z x‖^2) := by
 obtain ⟨r,p,s⟩ := H.2.isBounded.subset_closedBall_lt 0 0
 --> r : ℝ;  p : 0 < r;  s : tsupport f ⊆ Metric.closedBall 0 r
 let b:ContDiffBump (0:X) := ⟨r,r+1,p,by linarith⟩
 refine (im H (hardy h (f:=b) ⟨b.contDiff,b.hasCompactSupport⟩).1 H.c fun x c=>by simp [z0 c]).congr (.of_forall fun x=>?_)
 --> x : X  ⊢ (fun x => f x * (1 / ‖z x‖ ^ 2 * ↑b x ^ 2)) x = (fun x => f x / ‖z x‖ ^ 2) x
 by_cases c:x∈tsupport f
 --> c : x ∈ tsupport f
 · simp [b.one_of_mem_closedBall (s c),div_eq_mul_inv]
 --> c : x ∉ tsupport f
 · simp [z0 c]
lemma ane (i) (c:Space) : ∀ᵐx:X,0<‖x i-c‖ := by
 filter_upwards [Measure.ae_eval_ne (fun _:Fin 11=>(volume:Measure Space)) i c] with x h
 --> x : X;  h : x i ≠ c
 simpa [sub_eq_zero] using h
lemma ibp {f} (H:T f) (i) (c:Space) : I (fun x=>(∑k,(x i-c) k*d f i k x)/‖x i-c‖^2+f x/‖x i-c‖^2) 0 := by
 have h := zc i c
 --> h : Z i fun x => x i - c
 have a : Integrable (fun x:X=>(∑k,(x i-c) k*d f i k x)/‖x i-c‖^2) := by
  simp only [Finset.sum_div];/-> ⊢ Integrable (fun x => ∑ i_1, (x i - c).ofLp i_1 * d f i i_1 x / ‖x i - c‖ ^ 2) volume -/ exact integrable_finset_sum _ fun k _=>sing h ((H.D i k).m (h.k k))
 have b := sing h H
 --> b : Integrable (fun x => f x / ‖x i - c‖ ^ 2) volume
 refine ⟨a.add b,tendsto_nhds_unique (tendsto_integral_of_dominated_convergence _ (fun n=>(reg h H (epp n)).1.1) (a.norm.add (b.norm.const_mul 3)) (fun n=>?_) ?_) (tendsto_const_nhds.congr fun n=>(reg h H (epp n)).2.symm)⟩
 --> n : ℕ
 --> ⊢ ∀ᵐ (a : X), ‖(∑ k, (a i - c).ofLp k * d f i k a) / (‖a i - c‖ ^ 2 + ep n) + f a * ((‖a i - c‖ ^ 2 + 3 * ep n) / (‖a i - c‖ ^ 2 + ep n) ^ 2)‖ ≤ ((fun a => ‖(∑ k, (a i - c).ofLp k * d f i k a) / ‖a i - c‖ ^ 2‖) + fun x => 3 * ‖f x / ‖x i - c‖ ^ 2‖) a
 all_goals filter_upwards [ane i c] with x p
 --> x : X;  p : 0 < ‖x i - c‖
 --> ⊢ ‖(∑ k, (x i - c).ofLp k * d f i k x) / (‖x i - c‖ ^ 2 + ep n) + f x * ((‖x i - c‖ ^ 2 + 3 * ep n) / (‖x i - c‖ ^ 2 + ep n) ^ 2)‖ ≤ … x
 · have e := epp n
   --> e : 0 < ep n
   simp only [Pi.add_apply]
   --> ⊢ … ≤ ‖(∑ k, (x i - c).ofLp k * d f i k x) / ‖x i - c‖ ^ 2‖ + 3 * ‖f x / ‖x i - c‖ ^ 2‖
   generalize ‖x i-c‖=r at *
   --> r : ℝ;  p : 0 < r
   --> ⊢ ‖(∑ k, (x i - c).ofLp k * d f i k x) / (r ^ 2 + ep n) + f x * ((r ^ 2 + 3 * ep n) / (r ^ 2 + ep n) ^ 2)‖ ≤ ‖(∑ k, (x i - c).ofLp k * d f i k x) / r ^ 2‖ + 3 * ‖f x / r ^ 2‖
   refine (norm_add_le _ _).trans (add_le_add ?_ ?_)
   --> ⊢ ‖(∑ k, (x i - c).ofLp k * d f i k x) / (r ^ 2 + ep n)‖ ≤ ‖(∑ k, (x i - c).ofLp k * d f i k x) / r ^ 2‖
   · rw [norm_div,norm_div,Real.norm_of_nonneg (sq_nonneg r),Real.norm_of_nonneg (by positivity:0≤r^2+ep n)];gcongr;/-> ⊢ r ^ 2 ≤ r ^ 2 + ep n -/ linarith
   --> ⊢ ‖f x * ((r ^ 2 + 3 * ep n) / (r ^ 2 + ep n) ^ 2)‖ ≤ 3 * ‖f x / r ^ 2‖
   · have l : ‖(r^2+3*ep n)/(r^2+ep n)^2‖≤3/r^2 := by
      rw [Real.norm_of_nonneg (by positivity),div_le_div_iff₀ (by positivity) (by positivity)];/-> ⊢ (r ^ 2 + 3 * ep n) * r ^ 2 ≤ 3 * (r ^ 2 + ep n) ^ 2 -/ nlinarith [sq_nonneg (r^2),mul_pos e (pow_pos p 2)]
     rw [norm_mul];grw [l];simp;apply le_of_eq;/-> ⊢ |f x| * (3 / r ^ 2) = 3 * (|f x| / r ^ 2) -/ ring
 --> x : X;  p : 0 < ‖x i - c‖
 --> ⊢ Tendsto (fun n => (∑ k, (x i - c).ofLp k * d f i k x) / (‖x i - c‖ ^ 2 + ep n) + f x * ((‖x i - c‖ ^ 2 + 3 * ep n) / (‖x i - c‖ ^ 2 + ep n) ^ 2)) atTop (𝓝 ((∑ k, (x i - c).ofLp k * d f i k x) / ‖x i - c‖ ^ 2 + f x / ‖x i - c‖ ^ 2))
 · have t := ept.const_add (‖x i-c‖^2)
   --> t : Tendsto (fun x_1 => ‖x i - c‖ ^ 2 + ep x_1) atTop (𝓝 (‖x i - c‖ ^ 2 + 0))
   have e : f x/‖x i-c‖^2=f x*((‖x i-c‖^2+3*0)/(‖x i-c‖^2)^2) := by field_simp;/-> ⊢ f x * ‖x i - c‖ ^ 2 = f x * (‖x i - c‖ ^ 2 + 3 * 0) -/ ring
   rw [add_zero] at t
   --> t : Tendsto (fun x_1 => ‖x i - c‖ ^ 2 + ep x_1) atTop (𝓝 (‖x i - c‖ ^ 2))
   rw [e]
   --> ⊢ Tendsto … atTop (𝓝 (… + f x * ((‖x i - c‖ ^ 2 + 3 * 0) / (‖x i - c‖ ^ 2) ^ 2)))
   exact (tendsto_const_nhds.div t (by positivity)).add ((((ept.const_mul 3).const_add _).div (t.pow 2) (by positivity)).const_mul _)
def FB (v:X→ℝ) := ∀e>0,∃C:ℝ,∀f,T f→∃a,I (fun x=>v x*f x^2) a ∧ |a|≤e*K f+C*N f
lemma fc (c:ℝ) : FB fun _=>c := fun e p=>⟨|c|,fun f h=>⟨_,h.n.m c,by rw [abs_mul,abs_of_nonneg (Np f)];/-> ⊢ |c| * N f ≤ e * K f + |c| * N f -/ nlinarith [Kp f]⟩⟩
lemma FB.add {v w} (h:FB v) (H:FB w) : FB fun x=>v x+w x := by
 intro e p
 --> e : ℝ;  p : e > 0
 --> ⊢ ∃ C, ∀ (f : X → ℝ), T f → ∃ a, I (fun x => (fun x => v x + w x) x * f x ^ 2) a ∧ |a| ≤ e * K f + C * N f
 obtain ⟨C,h⟩ := h _ (half_pos p)
 --> C : ℝ;  h : ∀ (f : X → ℝ), T f → ∃ a, I (fun x => v x * f x ^ 2) a ∧ |a| ≤ e / 2 * K f + C * N f
 obtain ⟨D,H⟩ := H _ (half_pos p)
 --> D : ℝ;  H : ∀ (f : X → ℝ), T f → ∃ a, I (fun x => w x * f x ^ 2) a ∧ |a| ≤ e / 2 * K f + D * N f
 refine ⟨C+D,fun f t=>?_⟩
 --> f : X → ℝ;  t : T f
 --> ⊢ ∃ a, I (fun x => (fun x => v x + w x) x * f x ^ 2) a ∧ |a| ≤ e * K f + (C + D) * N f
 obtain ⟨a,h,u⟩ := h f t
 --> a : ℝ;  h : I (fun x => v x * f x ^ 2) a;  u : |a| ≤ e / 2 * K f + C * N f
 obtain ⟨b,H,v⟩ := H f t
 --> h✝¹ : FB v✝
 --> h✝ : ∀ (f : X → ℝ), T f → ∃ a, I (fun x => v✝ x * f x ^ 2) a ∧ |a| ≤ e / 2 * K f + C * N f
 --> h : I (fun x => v✝ x * f x ^ 2) a;  b : ℝ;  H : I (fun x => w x * f x ^ 2) b
 --> v : |b| ≤ e / 2 * K f + D * N f
 --> ⊢ ∃ a, I (fun x => (fun x => v✝ x + w x) x * f x ^ 2) a ∧ |a| ≤ e * K f + (C + D) * N f
 exact ⟨_,(h.add H).e fun x=>by ring,by linarith [abs_add_le a b]⟩
lemma FB.sub {v w} (h:FB v) (H:FB w) : FB fun x=>v x-w x := by
 refine h.add (w:=fun x=>-w x) fun e p=>(H e p).imp fun C H f t=>?_
 --> e : ℝ;  p : e > 0;  C : ℝ
 --> H : ∀ (f : X → ℝ), T f → ∃ a, I (fun x => w x * f x ^ 2) a ∧ |a| ≤ e * K f + C * N f;  f : X → ℝ
 --> t : T f  ⊢ ∃ a, I (fun x => (fun x => -w x) x * f x ^ 2) a ∧ |a| ≤ e * K f + C * N f
 obtain ⟨a,h,u⟩ := H f t
 --> a : ℝ;  h : I (fun x => w x * f x ^ 2) a;  u : |a| ≤ e * K f + C * N f
 exact ⟨_,(h.m (-1)).e fun x=>by ring,by simpa⟩
lemma fs {v:Fin 11→X→ℝ} (h:∀i,FB (v i)) (s:Finset (Fin 11)) : FB fun x=>∑i∈s,v i x := by
 induction s using Finset.induction with
 --> ⊢ FB fun x => ∑ i ∈ ∅, v i x
 | empty => simpa using fc 0
 --> a : Fin 11;  n : a ∉ s;  H : FB fun x => ∑ i ∈ s, v i x  ⊢ FB fun x => ∑ i ∈ insert a s, v i x
 | insert a s n H => simpa [n] using (h a).add H
lemma fz {i z} (h:Z i z) (c:ℝ) : FB fun x=>c/‖z x‖ := by
 refine fun e p=>⟨2*c^2/e,fun f H=>?_⟩
 --> e : ℝ;  p : e > 0;  f : X → ℝ;  H : T f
 --> ⊢ ∃ a, I (fun x => (fun x => c / ‖z x‖) x * f x ^ 2) a ∧ |a| ≤ e * K f + 2 * c ^ 2 / e * N f
 have A := ((ii (hardy h H).1).m (e/8)).add (H.n.m (2*c^2/e))
 --> A : I (fun x => e / 8 * (1 / ‖z x‖ ^ 2 * f x ^ 2) + 2 * c ^ 2 / e * f x ^ 2) ((e / 8 * ∫ (x : X), 1 / ‖z x‖ ^ 2 * f x ^ 2) + 2 * c ^ 2 / e * N f)
 have l (x) : ‖c/‖z x‖*f x^2‖≤e/8*(1/‖z x‖^2*f x^2)+2*c^2/e*f x^2 := by
  have a (u:ℝ) : |c| *u≤e/8*u^2+2*c^2/e := by field_simp;/-> ⊢ |c| * u * e * 8 ≤ u ^ 2 * e ^ 2 + 8 * 2 * c ^ 2 -/ nlinarith [sq_nonneg (e*u-4*|c|),sq_abs c]
  have := mul_le_mul_of_nonneg_right (a ‖z x‖⁻¹) (sq_nonneg (f x))
  --> this : |c| * ‖z x‖⁻¹ * f x ^ 2 ≤ (e / 8 * ‖z x‖⁻¹ ^ 2 + 2 * c ^ 2 / e) * f x ^ 2
  simpa [div_eq_mul_inv,add_mul,mul_assoc] using this
 have m := h.1.continuous.measurable
 --> m : Measurable z
 have m' := H.c.measurable
 --> m' : Measurable f
 refine ⟨_,ii (A.1.mono' (Measurable.aestronglyMeasurable (by fun_prop)) (.of_forall l)),(norm_integral_le_of_norm_le A.1 (.of_forall l)).trans ?_⟩
 --> ⊢ ∫ (x : X), e / 8 * (1 / ‖z x‖ ^ 2 * f x ^ 2) + 2 * c ^ 2 / e * f x ^ 2 ≤ e * K f + 2 * c ^ 2 / e * N f
 rw [A.2];/-> ⊢ (e / 8 * ∫ (x : X), 1 / ‖z x‖ ^ 2 * f x ^ 2) + 2 * c ^ 2 / e * N f ≤ e * K f + 2 * c ^ 2 / e * N f -/ nlinarith [(hardy h H).2]
def att (y:Space) := (nuclei.map fun n=>n.1/‖y-n.2‖).sum
lemma fa (i) : FB fun x=>att (x i) := by
 unfold att
 --> ⊢ FB fun x => (List.map (fun n => n.1 / ‖x i - n.2‖) nuclei).sum
 induction nuclei with
 --> ⊢ FB fun x => (List.map (fun n => n.1 / ‖x i - n.2‖) []).sum
 | nil => exact fc 0
 --> a : ℝ × Space;  l : List (ℝ × Space);  h : FB fun x => (List.map (fun n => n.1 / ‖x i - n.2‖) l).sum
 --> ⊢ FB fun x => (List.map (fun n => n.1 / ‖x i - n.2‖) (a :: l)).sum
 | cons a l h => exact (fz (zc i a.2) a.1).add h
lemma fp (i j) : FB fun x=>1/‖x i-x j‖ := by
 by_cases h:j=i
 --> h : j = i
 · simpa [h] using fc 0
 --> h : ¬j = i
 exact fz (i:=i) ⟨by fun_prop,by intros;simp [ee,h];abel⟩ 1
abbrev Mo := molecule 11 6 nuclei
def V (x:X) := coulomb nuclei x+nuclearRepulsion nuclei-Mo.groundEnergy
def vi (i:Fin 11) (x:X) := (∑j,1/‖x i-x j‖)-att (x i)
lemma fV : FB V := ((fs (fun i=>(fs (fp i) _).sub (fa i)) _).add (fc _)).sub (fc _)
lemma FB.i {v f} (h:FB v) (t:T f) : Integrable fun x=>v x*f x^2 := by
 obtain ⟨C,h⟩ := h 1 one_pos
 --> C : ℝ;  h : ∀ (f : X → ℝ), T f → ∃ a, I (fun x => v x * f x ^ 2) a ∧ |a| ≤ 1 * K f + C * N f
 obtain ⟨a,h,_⟩ := h f t
 --> a : ℝ;  h : I (fun x => v x * f x ^ 2) a;  right✝ : |a| ≤ 1 * K f + C * N f
 exact h.1
def en (f:X→ℝ) (x:X) := (∑i,ki f i x)+V x*f x^2
def Q (f:X→ℝ) := ∫x,en f x
lemma T.q {f} (h:T f) : I (en f) (Q f) := ii (h.k.1.add (fV.i h))
lemma qb : ∃C≥0,∀f,T f→K f≤2*Q f+2*C*N f ∧ Q f≤2*K f+C*N f := by
 obtain ⟨C,h⟩ := fV (1/2) (by norm_num)
 --> C : ℝ;  h : ∀ (f : X → ℝ), T f → ∃ a, I (fun x => V x * f x ^ 2) a ∧ |a| ≤ 1 / 2 * K f + C * N f
 refine ⟨|C|,abs_nonneg _,fun f t=>?_⟩
 --> f : X → ℝ;  t : T f  ⊢ K f ≤ 2 * Q f + 2 * |C| * N f ∧ Q f ≤ 2 * K f + |C| * N f
 obtain ⟨a,h,l⟩ := h f t
 --> a : ℝ;  h : I (fun x => V x * f x ^ 2) a;  l : |a| ≤ 1 / 2 * K f + C * N f
 have : Q f=_ := (t.k.add h).2
 --> this : Q f = K f + a
 rw [abs_le] at l
 --> l : -(1 / 2 * K f + C * N f) ≤ a ∧ a ≤ 1 / 2 * K f + C * N f
 constructor <;> nlinarith [Kp f,Np f,le_abs_self C]
lemma qe {f} (h:T f) : Mo.energy f=Q f+Mo.groundEnergy*N f := by
 refine ((h.q.add (h.n.m _)).e fun x=>?_).2
 --> x : X  ⊢ en f x + Mo.groundEnergy * f x ^ 2 = kinetic Mo.mass f x + Mo.potential x * f x ^ 2
 simp only [en,V,kinetic,ki,d,ee,bb,Mo,molecule,mul_one];ring
lemma st {f} (h:Mo.IsState f) : T f ∧ N f=1 := ⟨⟨h.1,h.2.1⟩,h.2.2.2⟩
lemma dc {f} (h:T f) (c:ℝ) (i k x) : d (fun x=>c*f x) i k x=c*d f i k x := by rw [dm contDiff_const h.1];/-> ⊢ d (fun x => c) i k x * f x + c * d f i k x = c * d f i k x -/ simp [d]
lemma qc {f} (h:T f) (c:ℝ) : Q (fun x=>c*f x)=c^2*Q f := by
 refine ((h.q.m _).e fun x=>?_).2
 --> x : X  ⊢ c ^ 2 * en f x = en (fun x => c * f x) x
 simp only [en,ki,dc h,mul_pow,mul_div_assoc,←Finset.mul_sum];/-> ⊢ c ^ 2 * (∑ i, ∑ k, d f i k x ^ 2 / 2 + V x * f x ^ 2) = c ^ 2 * ∑ i, ∑ i_1, d f i i_1 x ^ 2 / 2 + V x * (c ^ 2 * f x ^ 2) -/ ring
lemma qp {f} (h:T f) (p:Pauli 6 f) : 0≤Q f := by
 obtain ⟨C,_,b⟩ := qb
 --> C : ℝ;  left✝ : C ≥ 0;  b : ∀ (f : X → ℝ), T f → K f ≤ 2 * Q f + 2 * C * N f ∧ Q f ≤ 2 * K f + C * N f
 rcases (Np f).eq_or_lt with z|z
 --> z : 0 = N f
 · have := (b f h).1;rw [←z] at this;/-> this : K f ≤ 2 * Q f + 2 * C * 0 -/ linarith [Kp f]
 --> z : 0 < N f
 let c := (√(N f))⁻¹
 have cp : 0<c := by positivity
 have t := h.m (contDiff_const (c:=c))
 --> t : T fun x => c * f x
 have s : Mo.IsState fun x=>c*f x := by
  refine ⟨t.1,t.2,fun i j a b x=>by simp [p i j a b x],?_⟩
  --> ⊢ ∫ (x : Fin 11 → Space), (fun x => c * f x) x ^ 2 = 1
  simp only [mul_pow];rw [(h.n.m _).2];/-> ⊢ c ^ 2 * N f = 1 -/ simp [c,z.le,z.ne']
 have l : Mo.groundEnergy≤Mo.energy fun x=>c*f x := by
  refine csInf_le ⟨Mo.groundEnergy-C,?_⟩ ⟨_,s,rfl⟩
  --> ⊢ Mo.groundEnergy - C ∈ lowerBounds (Mo.energy '' {ψ | Mo.IsState ψ})
  rintro _ ⟨g,s,rfl⟩
  --> g : (Fin 11 → Space) → ℝ;  s : g ∈ {ψ | Mo.IsState ψ}  ⊢ Mo.groundEnergy - C ≤ Mo.energy g
  have := (b g (st s).1).1
  --> this : K g ≤ 2 * Q g + 2 * C * N g
  rw [qe (st s).1];rw [(st s).2] at this ⊢;/-> this : K g ≤ 2 * Q g + 2 * C * 1  ⊢ Mo.groundEnergy - C ≤ Q g + Mo.groundEnergy * 1 -/ linarith [Kp g]
 rw [qe t,(st s).2,qc h] at l
 --> l : Mo.groundEnergy ≤ c ^ 2 * Q f + Mo.groundEnergy * 1
 exact nonneg_of_mul_nonneg_right (by linarith) (pow_pos cp 2)
def pe (s:Equiv.Perm (Fin 11)) : X≃L[ℝ]X := (LinearEquiv.funCongrLeft ℝ Space s).toContinuousLinearEquiv
lemma T.p {f} (h:T f) (s:Equiv.Perm (Fin 11)) : T fun x=>f (x∘s) := ⟨h.1.comp (pe s).contDiff,h.2.comp_homeomorph (pe s).toHomeomorph⟩
lemma cou (x:X) : coulomb nuclei x=(∑i,∑j,1/‖x i-x j‖)/2-∑i,att (x i) := by
 have a (i j) : 1/‖x i-x j‖=(if j < i then 1/‖x i-x j‖ else 0)+(if i<j then 1/‖x j-x i‖ else 0) := by
  rcases lt_trichotomy i j with h|h|h
  --> h : i < j
  · simp [h,h.not_gt,norm_sub_rev]
  --> h : i = j
  · simp [h]
  --> h : j < i
  · simp [h,h.not_gt]
 have b := congrArg (fun f:Fin 11→Fin 11→ℝ=>∑i,∑j,f i j) (funext₂ a)
 --> b : ∑ i, ∑ j, 1 / ‖x i - x j‖ = ∑ i, ∑ j, ((if j < i then 1 / ‖x i - x j‖ else 0) + if i < j then 1 / ‖x j - x i‖ else 0)
 simp only [Finset.sum_add_distrib] at b
 --> b : ∑ i, ∑ j, 1 / ‖x i - x j‖ = (∑ x_1, ∑ x_2, if x_2 < x_1 then 1 / ‖x x_1 - x x_2‖ else 0) + ∑ x_1, ∑ x_2, if x_1 < x_2 then 1 / ‖x x_2 - x x_1‖ else 0
 rw [Finset.sum_comm (f:=fun i j=>if i<j then 1/‖x j-x i‖ else 0)] at b
 --> b : ∑ i, ∑ j, 1 / ‖x i - x j‖ = … + ∑ y, ∑ x_1, if x_1 < y then 1 / ‖x y - x x_1‖ else 0
 rw [b];simp only [←Finset.sum_filter,Finset.filter_gt_eq_Iio,coulomb,att,Finset.sum_sub_distrib];/-> ⊢ ∑ x_1, ∑ j < x_1, 1 / ‖x x_1 - x j‖ - ∑ x_1, (List.map (fun n => n.1 / ‖x x_1 - n.2‖) nuclei).sum = (∑ x_1, ∑ j < x_1, 1 / ‖x x_1 - x j‖ + ∑ x_1, ∑ j < x_1, 1 / ‖x x_1 - x j‖) / 2 - ∑ x_1, (List.map (fun n => n.1 / ‖x x_1 - n.2‖) nuclei).sum -/ ring
lemma qs {f} (h:T f) (s:Equiv.Perm (Fin 11)) : Q (fun x=>f (x∘s))=Q f := by
 have a (x i k) : d (fun x=>f (x∘s)) (s i) k x=d f i k (x∘s) := by
  apply dq (h.p s).1
  --> ⊢ HasDerivAt (fun t => f ((x + t • ee (s i) k) ∘ ⇑s)) (d f i k (x ∘ ⇑s)) 0
  have e (t:ℝ) : (x+t•ee (s i) k)∘s=x∘s+t•ee i k := by funext j;/-> j : Fin 11  ⊢ ((x + t • ee (s i) k) ∘ ⇑s) j = (x ∘ ⇑s + t • ee i k) j -/ simp [ee,Pi.single_apply]
  simp only [e];/-> ⊢ HasDerivAt (fun t => f (x ∘ ⇑s + t • ee i k)) (d f i k (x ∘ ⇑s)) 0 -/ exact ln h.1 _ _
 have b (x:X) : V (x∘s)=V x := by
  have e (i) := Equiv.sum_comp s fun j=>1/‖x i-x j‖
  --> e : ∀ (i : Fin 11), ∑ i_1, 1 / ‖x i - x (s i_1)‖ = ∑ i_1, 1 / ‖x i - x i_1‖
  simp only [V,cou,comp_apply,e,Equiv.sum_comp s fun i=>att (x i),Equiv.sum_comp s fun i=>∑j,1/‖x i-x j‖]
 refine Eq.trans ?_ ((volume_preserving_arrowCongr' s.symm (MeasurableEquiv.refl Space) (.id _)).integral_comp' (en f))
 --> ⊢ (Q fun x => f (x ∘ ⇑s)) = ∫ (x : Fin 11 → Space), en f ((MeasurableEquiv.arrowCongr' (Equiv.symm s) (MeasurableEquiv.refl Space)) x) ∂volume
 refine integral_congr_ae (.of_forall fun x=>?_)
 --> x : X  ⊢ en (fun x => f (x ∘ ⇑s)) x = (fun x => …) x
 change en _ x=en f (x∘s)
 --> ⊢ en (fun x => f (x ∘ ⇑s)) x = en f (x ∘ ⇑s)
 unfold en
 --> ⊢ ∑ i, ki (fun x => f (x ∘ ⇑s)) i x + V x * (fun x => f (x ∘ ⇑s)) x ^ 2 = ∑ i, ki f i (x ∘ ⇑s) + V (x ∘ ⇑s) * f (x ∘ ⇑s) ^ 2
 rw [←Equiv.sum_comp s];/-> ⊢ ∑ i, ki (fun x => f (x ∘ ⇑s)) (s i) x + V x * (fun x => f (x ∘ ⇑s)) x ^ 2 = … -/ simp only [ki,a,b]
lemma ssq (s:Finset (Fin 11)) (a:Fin 11→ℝ) (h:∀i j,j≠i→a i*a j=0) : (∑i∈s,a i)^2=∑i∈s,a i^2 := …  -- left out, as it's much like another proof
lemma anti {f} (h:T f) (i:Fin 11) (p:∀a b,a≠i→b≠i→a≠b→(a.val<6↔b.val<6)→∀x,f (x∘Equiv.swap a b)= -f x)
 (o:∀x∈tsupport f,∀j,j≠i→‖x j‖<‖x i‖) : 0≤Q f := by
 let S := Finset.univ.filter fun j:Fin 11=>(j.val<6↔i.val<6)
 let F (j) (x:X) := (if j=i then (1:ℝ) else -1)*f (x∘Equiv.swap i j)
 have t (j) : T (F j) := (h.p _).m contDiff_const
 have tt : T fun x=>∑j∈S,F j x := by
  refine ⟨ContDiff.sum fun j _=>(t j).1,?_⟩
  --> ⊢ HasCompactSupport fun x => ∑ j ∈ S, F j x
  generalize S=s
  --> s : Finset (Fin 11)  ⊢ HasCompactSupport fun x => ∑ j ∈ s, F j x
  induction s using Finset.induction with
  --> ⊢ HasCompactSupport fun x => ∑ j ∈ ∅, F j x
  | empty => exact HasCompactSupport.zero
  --> a : Fin 11;  n : a ∉ s;  H : HasCompactSupport fun x => ∑ j ∈ s, F j x
  --> ⊢ HasCompactSupport fun x => ∑ j ∈ insert a s, F j x
  | insert a s n H => simp only [Finset.sum_insert n];/-> ⊢ HasCompactSupport fun x => F a x + ∑ j ∈ s, F j x -/ exact (t a).2.add H
 have k (a b j:Fin 11) (n:a≠b) (bi:b≠i) (s:a.val<6↔b.val<6) (m:j.val<6↔i.val<6) (x:X) : F j (x∘Equiv.swap a b)= -F (Equiv.swap a b j) x := by
  by_cases ai:a=i
  --> ai : a = i
  · subst a
    --> n : i ≠ b;  s : ↑i < 6 ↔ ↑b < 6  ⊢ F j (x ∘ ⇑(Equiv.swap i b)) = -F ((Equiv.swap i b) j) x
    by_cases ji:j=i
    --> ji : j = i
    · simp [F,ji,bi]
    --> ji : ¬j = i
    by_cases jb:j=b
    --> jb : j = b
    · simp [F,jb,bi,comp_def]
    --> jb : ¬j = b
    have e : (x∘Equiv.swap i b)∘Equiv.swap i j=(x∘Equiv.swap i j)∘Equiv.swap j b := by
     funext l;simp only [comp_apply];congr 1;clear * - ji jb bi;/-> l : Fin 11  ⊢ (Equiv.swap i b) ((Equiv.swap i j) l) = (Equiv.swap i j) ((Equiv.swap j b) l) -/ grind
    simp only [F,e,p j b ji bi jb (m.trans s),Equiv.swap_apply_of_ne_of_ne ji jb,mul_neg]
  --> ai : ¬a = i
  · have u := Equiv.swap_apply_of_ne_of_ne (Ne.symm ai) bi.symm
    --> u : (Equiv.swap a b) i = i
    have e : (x∘Equiv.swap a b)∘Equiv.swap i j=(x∘Equiv.swap i (Equiv.swap a b j))∘Equiv.swap a b := by
     funext l;simp only [comp_apply];/-> l : Fin 11  ⊢ x ((Equiv.swap a b) ((Equiv.swap i j) l)) = x ((Equiv.swap i ((Equiv.swap a b) j)) ((Equiv.swap a b) l)) -/ rw [(Equiv.swap a b).injective.map_swap,u]
    simp only [F,e,p a b ai bi n s,Equiv.swap_apply_eq_iff,u,mul_neg]
 have P := qp tt (by
  --> ⊢ Pauli 6 fun x => ∑ j ∈ S, F j x
  intro a b n s x
  --> a b : Fin 11;  n : a ≠ b;  s : ↑a < 6 ↔ ↑b < 6;  x : Fin 11 → Space
  --> ⊢ (fun x => ∑ j ∈ S, F j x) (x ∘ ⇑(Equiv.swap a b)) = -(fun x => ∑ j ∈ S, F j x) x
  simp only [←Finset.sum_neg_distrib]
  --> ⊢ ∑ j ∈ S, F j (x ∘ ⇑(Equiv.swap a b)) = ∑ x_1 ∈ S, -F x_1 x
  refine Finset.sum_equiv (Equiv.swap a b) (fun j=>?_) fun j m=>?_
  --> j : Fin 11  ⊢ j ∈ S ↔ (Equiv.swap a b) j ∈ S
  · simp only [S,Finset.mem_filter,Finset.mem_univ,true_and];clear * - s;/-> ⊢ (↑j < 6 ↔ ↑i < 6) ↔ (↑((Equiv.swap a b) j) < 6 ↔ ↑i < 6) -/ grind
  --> j : Fin 11;  m : j ∈ S  ⊢ F j (x ∘ ⇑(Equiv.swap a b)) = -F ((Equiv.swap a b) j) x
  have m := (Finset.mem_filter.1 m).2
  --> m : ↑j < 6 ↔ ↑i < 6
  by_cases bi:b=i
  --> bi : b = i
  · rw [Equiv.swap_comm];/-> ⊢ F j (x ∘ ⇑(Equiv.swap b a)) = -F ((Equiv.swap b a) j) x -/ exact k b a j n.symm (bi ▸ n) s.symm m x
  --> bi : ¬b = i
  · exact k a b j n bi s m x)
 --> P : 0 ≤ Q fun x => ∑ j ∈ S, F j x
 have u (a b x) (n:b≠a) (m:x∈tsupport (F a)) : ‖x b‖<‖x a‖ := by
  have c : x∘Equiv.swap i a∈tsupport f := tsupport_comp_subset_preimage f (pe (Equiv.swap i a)).continuous (tsupport_mul_subset_right m)
  simpa using o _ c (Equiv.swap i a b) (by simpa [Equiv.swap_apply_eq_iff])
 have v (a b x) (n:b≠a) : x∉tsupport (F a) ∨ x∉tsupport (F b) := by
  by_contra! c;/-> c : x ∈ tsupport (F a) ∧ x ∈ tsupport (F b)  ⊢ False -/ exact (u a b x n c.1).not_gt (u b a x n.symm c.2)
 have e : Q (fun x=>∑j∈S,F j x)=∑j∈S,Q (F j) := by
  refine ((I.sum (fun j=>(t j).q) S).e fun x=>?_).2
  --> x : X  ⊢ ∑ i ∈ S, en (F i) x = en (fun x => ∑ j ∈ S, F j x) x
  have a (l k) : d (fun x=>∑j∈S,F j x) l k x=∑j∈S,d (F j) l k x := dq tt.1 (HasDerivAt.fun_sum fun j _=>ln (t j).1 _ _)
  have b (l k) := ssq S (fun j=>d (F j) l k x) fun a b n=>by rcases v a b x n with c|c <;> simp [z1 c]
  --> b : ∀ (l : Fin 11) (k : Fin 3), (∑ i ∈ S, d (F i) l k x) ^ 2 = ∑ i ∈ S, d (F i) l k x ^ 2
  have c := ssq S (fun j=>F j x) fun a b n=>by rcases v a b x n with c|c <;> simp [z0 c]
  --> c : (∑ i ∈ S, F i x) ^ 2 = ∑ i ∈ S, F i x ^ 2
  simp only [en,ki,a,b,c,Finset.sum_add_distrib,Finset.mul_sum,Finset.sum_div,Finset.sum_comm (s:=S)]
 have q (j) : Q (F j)=Q f := by simp only [F];rw [qc (h.p _),qs h];/-> ⊢ (if j = i then 1 else -1) ^ 2 * Q f = Q f -/ split_ifs <;> simp
 simp only [e,q,Finset.sum_const,nsmul_eq_mul] at P
 --> P : 0 ≤ ↑S.card * Q f
 exact nonneg_of_mul_nonneg_right P (Nat.cast_pos.2 (Finset.card_pos.2 ⟨i,by simp [S]⟩))
def kc (c:Space→ℝ) (y:Space) := ∑k,fderiv ℝ c y (bb k)^2/2
lemma far (R e:ℝ) (p:0<e) : ∃c:Space→ℝ,Sm c ∧ HasCompactSupport c ∧ (∀y∈tsupport c,R≤‖y‖) ∧ 0<∫y,c y^2 ∧ ∫y,kc c y≤e*∫y,c y^2 := by
 let b:ContDiffBump (0:Space) := ⟨1,2,one_pos,one_lt_two⟩
 have sb:Sm b := b.contDiff
 have n : 0<∫y,b y^2 := by
  simp only [sq]
  --> ⊢ 0 < ∫ (y : Space), ↑b y * ↑b y
  exact (b.continuous.mul b.continuous).integral_pos_of_hasCompactSupport_nonneg_nonzero (x:=0) b.hasCompactSupport.mul_left (fun _=>mul_self_nonneg _) (by simp [b.one_of_mem_closedBall (x:=0) (by simp [b])])
 obtain ⟨j,l⟩ := (((ept.pow 2).mul_const (∫y,kc b y)).eventually_lt_const (u:=e*∫y,b y^2) (by simpa using mul_pos p n)).exists
 --> j : ℕ;  l : ep j ^ 2 * ∫ (y : Space), kc (↑b) y < e * ∫ (y : Space), ↑b y ^ 2
 have tp := epp j
 --> tp : 0 < ep j
 generalize ep j=t at *
 --> t : ℝ;  l : t ^ 2 * ∫ (y : Space), kc (↑b) y < e * ∫ (y : Space), ↑b y ^ 2;  tp : 0 < t
 obtain ⟨a,ha⟩ := NormedSpace.exists_lt_norm ℝ Space (t*R+2)
 --> a : Space;  ha : t * R + 2 < ‖a‖
 have s:Sm fun y:Space=>b (t•y+a) := sb.comp (by fun_prop)
 have J (f:Space→ℝ) : ∫y,f (t•y+a)=(t^3)⁻¹*∫y,f y := by
  rw [Measure.integral_comp_smul_of_nonneg volume (fun y=>f (y+a)) t (hR:=tp.le),integral_add_right_eq_self];/-> ⊢ (t ^ Module.finrank ℝ Space)⁻¹ • ∫ (x : Space), f x = (t ^ 3)⁻¹ * ∫ (y : Space), f y -/ simp
 refine ⟨_,s,(b.hasCompactSupport.comp_homeomorph (Homeomorph.addRight a)).comp_smul tp.ne',fun y m=>?_,?_,?_⟩
 --> y : Space;  m : y ∈ tsupport fun y => ↑b (t • y + a)  ⊢ R ≤ ‖y‖
 · have m := tsupport_comp_subset_preimage b (f:=fun y:Space=>t•y+a) (by fun_prop) m
   --> m : y ∈ (fun y => t • y + a) ⁻¹' tsupport ↑b
   rw [b.tsupport_eq] at m
   --> m : y ∈ (fun y => t • y + a) ⁻¹' Metric.closedBall 0 b.rOut
   have m : ‖t•y+a‖≤2 := by simpa [b] using m
   have := norm_sub_le (t•y+a) (t•y)
   --> this : ‖t • y + a - t • y‖ ≤ ‖t • y + a‖ + ‖t • y‖
   simp [norm_smul,abs_of_pos tp] at this;/-> this : ‖a‖ ≤ ‖t • y + a‖ + t * ‖y‖ -/ nlinarith
 --> ⊢ 0 < ∫ (y : Space), ↑b (t • y + a) ^ 2
 · rw [J fun y=>b y^2];/-> ⊢ 0 < (t ^ 3)⁻¹ * ∫ (y : Space), ↑b y ^ 2 -/ positivity
 --> ⊢ ∫ (y : Space), kc (fun y => ↑b (t • y + a)) y ≤ e * ∫ (y : Space), ↑b (t • y + a) ^ 2
 have D (y v) : fderiv ℝ (fun y:Space=>b (t•y+a)) y v=t*fderiv ℝ b (t•y+a) v := by
  apply (ln s y v).unique
  --> ⊢ HasDerivAt (fun t_1 => ↑b (t • (y + t_1 • v) + a)) (t * (fderiv ℝ (↑b) (t • y + a)) v) 0
  have e (u:ℝ) : t•(y+u•v)+a=t•y+a+u•t•v := by module
  simpa only [e,map_smul,smul_eq_mul] using ln sb (t•y+a) (t•v)
 have E (y) : kc (fun y:Space=>b (t•y+a)) y=t^2*kc b (t•y+a) := by simp only [kc,D,Fin.sum_univ_three];/-> ⊢ (t * (fderiv ℝ (↑b) (t • y + a)) (bb 0)) ^ 2 / 2 + (t * (fderiv ℝ (↑b) (t • y + a)) (bb 1)) ^ 2 / 2 + (t * (fderiv ℝ (↑b) (t • y + a)) (bb 2)) ^ 2 / 2 = t ^ 2 * ((fderiv ℝ (↑b) (t • y + a)) (bb 0) ^ 2 / 2 + (fderiv ℝ (↑b) (t • y + a)) (bb 1) ^ 2 / 2 + (fderiv ℝ (↑b) (t • y + a)) (bb 2) ^ 2 / 2) -/ ring
 simp only [E];rw [integral_const_mul,J,J fun y=>b y^2,mul_left_comm,mul_left_comm e];/-> ⊢ (t ^ 3)⁻¹ * (t ^ 2 * ∫ (y : Space), kc (↑b) y) ≤ (t ^ 3)⁻¹ * (e * ∫ (y : Space), ↑b y ^ 2) -/ gcongr 1
lemma spl (i:Fin 11) {G:X→ℝ} (h:Integrable G) : Integrable (fun p:Space×(Fin 10→Space)=>G (i.insertNth p.1 p.2)) (volume.prod volume) :=
 (volume_preserving_piFinSuccAbove (fun _=>Space) i).symm.integrable_comp_of_integrable h
lemma spi (i:Fin 11) (G:X→ℝ) : ∫p:Space×(Fin 10→Space),G (i.insertNth p.1 p.2) ∂(volume.prod volume)=∫x,G x :=
 (volume_preserving_piFinSuccAbove (fun _=>Space) i).symm.integral_comp' G
lemma ten (i:Fin 11) (y) (G:X→ℝ) {c:Space→ℝ} (h:Integrable fun z:Fin 10→Space=>G (i.insertNth y z)) (H:Integrable c) : I (fun x=>c (x i)*G (update x i y)) ((∫y,c y)*∫z:Fin 10→Space,G (i.insertNth y z)) := by
 constructor
 --> ⊢ Integrable (fun x => c (x i) * G (update x i y)) volume
 · refine ((volume_preserving_piFinSuccAbove (fun _=>Space) i).integrable_comp_of_integrable (H.mul_prod h)).congr (.of_forall fun x=>?_)
   --> x : Fin (10 + 1) → Space
   --> ⊢ ((fun z => c z.1 * G (i.insertNth y z.2)) ∘ ⇑(MeasurableEquiv.piFinSuccAbove (fun x => Space) i)) x = … x
   change c (x i)*G (i.insertNth y (i.removeNth x))=_
   --> ⊢ c (x i) * G (i.insertNth y (i.removeNth x)) = (fun x => c (x i) * G (update x i y)) x
   simp
 --> ⊢ ∫ (x : X), … x = (∫ (y : Space), c y) * …
 · rw [←spi i,←integral_prod_mul];/-> ⊢ ∫ (p : Space × (Fin 10 → Space)), c (i.insertNth p.1 p.2 i) * G (update (i.insertNth p.1 p.2) i y) ∂volume.prod volume = ∫ (z : Space × (Fin 10 → Space)), c z.1 * G (i.insertNth y z.2) ∂volume.prod volume -/ simp
def re (f:X→ℝ) (i:Fin 11) (x:X) := en f x-ki f i x-vi i x*f x^2
lemma T.r {f} (h:T f) (i) : Integrable (re f i) := (h.q.1.sub (h.k1 i)).sub (((fs (fp i) _).sub (fa i)).i h)
lemma vu (i x y) : V (update x i y)=V x-vi i x+vi i (update x i y) := by
 simp only [V,cou,vi,Fin.sum_univ_succAbove _ i,update_self,update_of_ne (Fin.succAbove_ne i _),Finset.sum_add_distrib,sub_self,norm_zero,div_zero,norm_sub_rev (x (i.succAbove _)) y,norm_sub_rev (x (i.succAbove _)) (x i)];ring
lemma fib {f} (h:T f) (p:Pauli 6 f) (i:Fin 11) (y) (A:Integrable fun z:Fin 10→Space=>re f i (i.insertNth y z)) (B:Integrable fun z:Fin 10→Space=>f (i.insertNth y z)^2) {e:ℝ} (pe:0<e) : 0≤(∫z:Fin 10→Space,re f i (i.insertNth y z))+e*(12*∫z:Fin 10→Space,f (i.insertNth y z)^2) := by
 obtain ⟨R,rp,hR⟩ := h.2.isBounded.exists_pos_norm_le
 --> R : ℝ;  rp : R > 0;  hR : ∀ x ∈ tsupport f, ‖x‖ ≤ R
 obtain ⟨c,s,cs,fr,n,k⟩ := far (R+1/e) e pe
 --> c : Space → ℝ;  s : Sm c;  cs : HasCompactSupport c;  fr : ∀ y ∈ tsupport c, R + 1 / e ≤ ‖y‖
 --> n : 0 < ∫ (y : Space), c y ^ 2;  k : ∫ (y : Space), kc c y ≤ e * ∫ (y : Space), c y ^ 2
 let F (x:X) := c (x i)*f (update x i y)
 have su : Sm fun x:X=>update x i y := contDiff_pi.2 fun j=>by
  --> j : Fin 11  ⊢ ContDiff ℝ ↑⊤ fun x => update x i y j
  by_cases a:j=i <;> simp [a] <;> fun_prop
 have m1 (x) (m:x∈tsupport F) : x i∈tsupport c := tsupport_comp_subset_preimage c (f:=fun x:X=>x i) (continuous_apply i) (tsupport_mul_subset_left m)
 have m2 (x) (m:x∈tsupport F) (j) (n:j≠i) : ‖x j‖≤R := by
  have := (norm_le_pi_norm _ j).trans (hR _ (tsupport_comp_subset_preimage f su.continuous (tsupport_mul_subset_right m)))
  --> this : ‖(fun x => update x i y) x j‖ ≤ R
  simpa [n] using this
 have t:T F := by
  obtain ⟨C,_,hc⟩ := cs.isBounded.exists_pos_norm_le
  --> C : ℝ;  left✝ : C > 0;  hc : ∀ x ∈ tsupport c, ‖x‖ ≤ C
  refine ⟨(s.comp (by fun_prop)).mul (h.1.comp su),(isCompact_closedBall (0:X) (R+C)).of_isClosed_subset (isClosed_tsupport _) fun x m=>?_⟩
  --> x : X;  m : x ∈ tsupport F  ⊢ x ∈ Metric.closedBall 0 (R + C)
  rw [mem_closedBall_zero_iff,pi_norm_le_iff_of_nonneg (by positivity)]
  --> ⊢ ∀ (i : Fin 11), ‖x i‖ ≤ R + C
  intro j
  --> j : Fin 11  ⊢ ‖x j‖ ≤ R + C
  by_cases a:j=i
  --> a : j = i
  · rw [a];/-> ⊢ ‖x i‖ ≤ R + C -/ linarith [hc _ (m1 x m)]
  --> a : ¬j = i
  · linarith [m2 x m j a]
 have ie := one_div_pos.2 pe
 --> ie : 0 < 1 / e
 have P := anti t i (fun a b ai bi n s x=>by
  --> a b : Fin 11;  ai : a ≠ i;  bi : b ≠ i;  n : a ≠ b;  s : ↑a < 6 ↔ ↑b < 6;  x : Fin 11 → Space
  --> ⊢ F (x ∘ ⇑(Equiv.swap a b)) = -F x
  have u := Equiv.swap_apply_of_ne_of_ne ai.symm bi.symm
  --> u : (Equiv.swap a b) i = i
  have := p a b n s (update x i y)
  --> this : f (update x i y ∘ ⇑(Equiv.swap a b)) = -f (update x i y)
  rw [update_comp_equiv,Equiv.symm_swap,u] at this
  --> this : f (update (x ∘ ⇑(Equiv.swap a b)) i y) = -f (update x i y)
  simp [F,u,this]) (fun x m j n=>by linarith [fr _ (m1 x m),m2 x m j n])
 --> P : 0 ≤ Q F
 have sqi {u:Space→ℝ} (a:Continuous u) (b:HasCompactSupport u) : Integrable fun y=>u y^2 := by
  simp only [sq];/-> ⊢ Integrable (fun y => u y * u y) volume -/ exact (a.mul a).integrable_of_hasCompactSupport b.mul_left
 have c1 := sqi s.continuous cs
 --> c1 : Integrable (fun y => c y ^ 2) volume
 have c2 : Integrable (kc c) := integrable_finset_sum _ fun k _=>(sqi ((s.continuous_fderiv (by simp)).clm_apply continuous_const) (cs.fderiv_apply ℝ _)).div_const 2
 have L := t.q.le (((ten i y _ A c1).add (ten i y (fun x=>f x^2) B c2)).add ((ten i y (fun x=>f x^2) B c1).m (11*e))) (fun x=>by
  --> x : X
  --> ⊢ en F x ≤ c (x i) ^ 2 * re f i (update x i y) + kc c (x i) * f (update x i y) ^ 2 + 11 * e * (c (x i) ^ 2 * f (update x i y) ^ 2)
  have a (k) : d F i k x=fderiv ℝ c (x i) (bb k)*f (update x i y) := by
   apply dq t.1
   --> ⊢ HasDerivAt (fun t => F (x + t • ee i k)) ((fderiv ℝ c (x i)) (bb k) * f (update x i y)) 0
   have u (t:ℝ) : update (x+t•ee i k) i y=update x i y := by funext j;/-> j : Fin 11  ⊢ update (x + t • ee i k) i y j = update x i y j -/ by_cases a:j=i <;> simp [ee,a]
   simp only [F,u];/-> ⊢ HasDerivAt (fun t => c ((x + t • ee i k) i) * f (update x i y)) … 0 -/ simpa [ee] using (ln s (x i) (bb k)).mul_const (f (update x i y))
  have b (j) (n:j≠i) (k) : d F j k x=c (x i)*d f j k (update x i y) := by
   apply dq t.1
   --> ⊢ HasDerivAt (fun t => F (x + t • ee j k)) (c (x i) * d f j k (update x i y)) 0
   have u (t:ℝ) : update (x+t•ee j k) i y=update x i y+t•ee j k := by funext l;/-> l : Fin 11  ⊢ update (x + t • ee j k) i y l = (update x i y + t • ee j k) l -/ by_cases a:l=i <;> simp [ee,a,n.symm]
   simp only [F,u];/-> ⊢ HasDerivAt (fun t => c ((x + t • ee j k) i) * f (update x i y + t • ee j k)) (c (x i) * d f j k (update x i y)) 0 -/ simpa [d,ee,n.symm] using (ln h.1 (update x i y) (ee j k)).const_mul (c (x i))
  have v : vi i x*F x^2≤11*e*F x^2 := by
   by_cases m:x∈tsupport F
   swap;/-> m : x ∉ tsupport F -/ simp [z0 m]
   --> m : x ∈ tsupport F
   have l (j) : 1/‖x i-x j‖≤e := by
    by_cases n:j=i
    --> n : j = i
    · simp [n,pe.le]
    --> n : ¬j = i
    simpa using one_div_le_one_div_of_le ie (show _≤‖x i-x j‖ by linarith [fr _ (m1 x m),m2 x m j n,norm_sub_norm_le (x i) (x j)])
   have : 0≤att (x i) := by simp [att,nuclei];/-> ⊢ 0 ≤ 5 / ‖x i - !₂[-0.135, -1.175, 0]‖ + (4 / ‖x i - !₂[0.226, 2.221, 0]‖ + (‖x i - !₂[-0.541, 87e-3, -1.955]‖⁻¹ + (‖x i - !₂[-0.541, 87e-3, 1.955]‖⁻¹ + ‖x i - !₂[0.852, -3.178, 0]‖⁻¹))) -/ positivity
   gcongr 1;unfold vi;grw [Finset.sum_le_sum fun j _=>l j];/-> ⊢ ∑ i, e - att (x i) ≤ 11 * e -/ simpa
  have a' : ki F i x=kc c (x i)*f (update x i y)^2 := by simp only [ki,kc,a,Fin.sum_univ_three];/-> ⊢ ((fderiv ℝ c (x i)) (bb 0) * f (update x i y)) ^ 2 / 2 + ((fderiv ℝ c (x i)) (bb 1) * f (update x i y)) ^ 2 / 2 + ((fderiv ℝ c (x i)) (bb 2) * f (update x i y)) ^ 2 / 2 = ((fderiv ℝ c (x i)) (bb 0) ^ 2 / 2 + (fderiv ℝ c (x i)) (bb 1) ^ 2 / 2 + (fderiv ℝ c (x i)) (bb 2) ^ 2 / 2) * f (update x i y) ^ 2 -/ ring
  have b' (j) : ki F (i.succAbove j) x=c (x i)^2*ki f (i.succAbove j) (update x i y) := by simp only [ki,b _ (i.succAbove_ne j),Fin.sum_univ_three];/-> ⊢ (c (x i) * d f (i.succAbove j) 0 (update x i y)) ^ 2 / 2 + (c (x i) * d f (i.succAbove j) 1 (update x i y)) ^ 2 / 2 + (c (x i) * d f (i.succAbove j) 2 (update x i y)) ^ 2 / 2 = c (x i) ^ 2 * (d f (i.succAbove j) 0 (update x i y) ^ 2 / 2 + d f (i.succAbove j) 1 (update x i y) ^ 2 / 2 + d f (i.succAbove j) 2 (update x i y) ^ 2 / 2) -/ ring
  simp only [re,en,Fin.sum_univ_succAbove _ i,a',b',←Finset.mul_sum,vu]
  --> ⊢ kc c (x i) * f (update x i y) ^ 2 + c (x i) ^ 2 * ∑ i_1, ki f (i.succAbove i_1) (update x i y) + V x * F x ^ 2 ≤ c (x i) ^ 2 * (ki f i (update x i y) + ∑ i_1, ki f (i.succAbove i_1) (update x i y) + (V x - vi i x + vi i (update x i y)) * f (update x i y) ^ 2 - ki f i (update x i y) - vi i (update x i y) * f (update x i y) ^ 2) + kc c (x i) * f (update x i y) ^ 2 + …
  simp only [F] at v ⊢;/-> v : vi i x * (c (x i) * f (update x i y)) ^ 2 ≤ 11 * e * (c (x i) * f (update x i y)) ^ 2  ⊢ … + V x * (c (x i) * f (update x i y)) ^ 2 ≤ … -/ linarith)
 --> L : Q F ≤ (((∫ (y : Space), c y ^ 2) * ∫ (z : Fin 10 → Space), re f i (i.insertNth y z)) + (∫ (y : Space), kc c y) * ∫ (z : Fin 10 → Space), f (i.insertNth y z) ^ 2) + 11 * e * ((∫ (y : Space), c y ^ 2) * ∫ (z : Fin 10 → Space), f (i.insertNth y z) ^ 2)
 have := mul_le_mul_of_nonneg_right k (show 0≤∫z:Fin 10→Space,f (i.insertNth y z)^2 by positivity)
 --> this : (∫ (y : Space), kc c y) * ∫ (z : Fin 10 → Space), f (i.insertNth y z) ^ 2 ≤ (e * ∫ (y : Space), c y ^ 2) * ∫ (z : Fin 10 → Space), f (i.insertNth y z) ^ 2
 exact nonneg_of_mul_nonneg_right (by linarith) n
lemma hvz {f} (h:T f) (p:Pauli 6 f) (i) (g:Space→ℝ) (c:Continuous g) (gp:∀y,0≤g y) : ∃a≥0,I (fun x=>g (x i)*re f i x) a := by
 have a : Integrable fun x:X=>g (x i)*re f i x := im h (h.r i) (by fun_prop) fun x m=>by simp [re,en,ki,z0 m,z1 m]
 refine ⟨_,?_,ii a⟩
 --> ⊢ ∫ (x : X), g (x i) * re f i x ≥ 0
 rw [←spi i,integral_prod _ (spl i a)]
 --> ⊢ ∫ (x : Space) (y : Fin 10 → Space), g (i.insertNth (x, y).1 (x, y).2 i) * re f i (i.insertNth (x, y).1 (x, y).2) ≥ 0
 apply integral_nonneg_of_ae
 --> ⊢ 0 ≤ᵐ[volume] fun x => ∫ (y : Fin 10 → Space), …
 filter_upwards [(spl i (h.r i)).prod_right_ae,(spl i h.s.i).prod_right_ae] with y A B
 --> y : Space;  A : Integrable (fun y_1 => re f i (i.insertNth y y_1)) volume
 --> B : Integrable (fun y_1 => f (i.insertNth y y_1) ^ 2) volume
 --> ⊢ 0 y ≤ ∫ (y_1 : Fin 10 → Space), g (i.insertNth y y_1 i) * re f i (i.insertNth y y_1)
 simp only [Fin.insertNth_apply_same,integral_const_mul]
 --> ⊢ 0 y ≤ g y * ∫ (a : Fin 10 → Space), re f i (i.insertNth y a)
 apply mul_nonneg (gp y)
 --> ⊢ 0 ≤ ∫ (a : Fin 10 → Space), re f i (i.insertNth y a)
 simpa using ge_of_tendsto' ((ept.mul_const _).const_add _) fun n=>fib h p i y A B (epp n)
def bi (F f:X→ℝ) (x:X) := F x*en f x+∑i,∑k,f x*d F i k x*d f i k x/2
lemma EL {F:X→ℝ} (s:Sm F) (sy:∀(p:Equiv.Perm (Fin 11)) x,F (x∘p)=F x) (A B:ℝ) (a:∀x,F x^2≤A) (b:∀i x,ki F i x≤B) : ∃e>0,∀f,Mo.IsState f→Q f≤e→∃v≤0.001,I (bi F f) v := by
 obtain ⟨C,cp,c⟩ := qb
 --> C : ℝ;  cp : C ≥ 0;  c : ∀ (f : X → ℝ), T f → K f ≤ 2 * Q f + 2 * C * N f ∧ Q f ≤ 2 * K f + C * N f
 have ap := (sq_nonneg _).trans (a 0)
 --> ap : 0 ≤ A
 obtain ⟨t,tp,tl⟩ := exists_pos_mul_lt (show (0:ℝ)<0.001 by norm_num) (2*(2*A*(2+2*C)+22*B)+C*A)
 --> t : ℝ;  tp : 0 < t;  tl : (2 * (2 * A * (2 + 2 * C) + 22 * B) + C * A) * t < 1e-3
 refine ⟨min 1 (t*0.001),by positivity,fun f S l=>?_⟩
 --> f : (Fin 11 → Space) → ℝ;  S : Mo.IsState f;  l : Q f ≤ min 1 (t * 1e-3)
 rw [le_min_iff] at l
 --> l : Q f ≤ 1 ∧ Q f ≤ t * 1e-3
 obtain ⟨h,n⟩ := st S
 --> h : T f;  n : N f = 1
 have u := h.m s
 --> u : T fun x => F x * f x
 have s' : Sm fun x=>1-t*F x := contDiff_const.sub (contDiff_const.mul s)
 have w := h.m s'
 --> w : T fun x => (1 - t * F x) * f x
 have P := qp w fun i j a b x=>by simp only [sy,S.2.2.1 i j a b x,mul_neg]
 --> P : 0 ≤ Q fun x => (1 - t * F x) * f x
 have n1 := u.n.le (h.n.m A) fun x=>by rw [mul_pow];/-> x : X  ⊢ F x ^ 2 * f x ^ 2 ≤ A * f x ^ 2 -/ grw [a x]
 --> n1 : (N fun x => F x * f x) ≤ A * N f
 have k1 := u.k.le ((h.k.m (2*A)).add (h.n.m (22*B))) fun x=>by
  --> x : X  ⊢ ∑ i, ki (fun x => F x * f x) i x ≤ 2 * A * ∑ i, ki f i x + 22 * B * f x ^ 2
  have z (i) : ki (fun x=>F x*f x) i x≤2*A*ki f i x+2*B*f x^2 := by
   have := kp f i x
   --> this : 0 ≤ ki f i x
   grw [←a x,←b i x]
   --> ⊢ ki (fun x => F x * f x) i x ≤ 2 * F x ^ 2 * ki f i x + 2 * ki F i x * f x ^ 2
   have : 0≤∑k,(d F i k x*f x-F x*d f i k x)^2 := by positivity
   simp only [ki,dm s h.1,Fin.sum_univ_three] at this ⊢;linarith
  grw [Finset.sum_le_sum fun i _=>z i]
  --> ⊢ ∑ i, (2 * A * ki f i x + 2 * B * f x ^ 2) ≤ 2 * A * ∑ i, ki f i x + 22 * B * f x ^ 2
  rw [Finset.sum_add_distrib,←Finset.mul_sum];simp;/-> ⊢ 11 * (2 * B * f x ^ 2) ≤ 22 * B * f x ^ 2 -/ linarith
 --> k1 : (K fun x => F x * f x) ≤ 2 * A * K f + 22 * B * N f
 have k2 := (c f h).1
 --> k2 : K f ≤ 2 * Q f + 2 * C * N f
 rw [n] at n1 k1 k2
 --> n1 : (N fun x => F x * f x) ≤ A * 1;  k1 : (K fun x => F x * f x) ≤ 2 * A * K f + 22 * B * 1
 --> k2 : K f ≤ 2 * Q f + 2 * C * 1
 have q : Q (fun x=>F x*f x)≤2*(2*A*(2+2*C)+22*B)+C*A := by
  grw [(c _ u).2,k1,n1,k2,l.1];/-> ⊢ 2 * (2 * A * (2 * 1 + 2 * C * 1) + 22 * B * 1) + C * (A * 1) ≤ 2 * (2 * A * (2 + 2 * C) + 22 * B) + C * A -/ simp
 refine ⟨_,?_,(((h.q.add (u.q.m (t^2))).sub w.q).m (2*t)⁻¹).e fun x=>?_⟩
 --> ⊢ (2 * t)⁻¹ * ((Q f + t ^ 2 * Q fun x => F x * f x) - Q fun x => (1 - t * F x) * f x) ≤ 1e-3
 · rw [inv_mul_le_iff₀ (by positivity)];grw [q];/-> ⊢ (Q f + t ^ 2 * (2 * (2 * A * (2 + 2 * C) + 22 * B) + C * A) - Q fun x => (1 - t * F x) * f x) ≤ 2 * t * 1e-3 -/ nlinarith [mul_lt_mul_of_pos_left tl tp]
 --> x : X
 --> ⊢ (2 * t)⁻¹ * (en f x + t ^ 2 * en (fun x => F x * f x) x - en (fun x => (1 - t * F x) * f x) x) = bi F f x
 have D (i k) : d (fun x=>1-t*F x) i k x= -(t*d F i k x) := dq s' (((ln s _ _).const_mul t).const_sub 1)
 have E (i) : ki (fun x=>(1-t*F x)*f x) i x=(1-2*t*F x)*ki f i x+t^2*ki (fun x=>F x*f x) i x+(-2*t)*∑k,f x*d F i k x*d f i k x/2 := by
  simp only [ki,dm s h.1,dm s' h.1,D,Fin.sum_univ_three];ring
 simp only [bi,en,E,Finset.sum_add_distrib,←Finset.mul_sum]
 --> ⊢ (2 * t)⁻¹ * (∑ i, ki f i x + V x * f x ^ 2 + t ^ 2 * (∑ i, ki (fun x => F x * f x) i x + V x * (F x * f x) ^ 2) - ((1 - 2 * t * F x) * ∑ i, ki f i x + t ^ 2 * ∑ i, ki (fun x => F x * f x) i x + -2 * t * ∑ i, ∑ k, f x * d F i k x * d f i k x / 2 + V x * ((1 - t * F x) * f x) ^ 2)) = F x * (∑ i, ki f i x + V x * f x ^ 2) + ∑ i, ∑ k, f x * d F i k x * d f i k x / 2
 rw [inv_mul_eq_iff_eq_mul₀ (by positivity)];/-> ⊢ … - … = 2 * t * (… + …) -/ ring
lemma apn (i j) : ∀ᵐx:X,i≠j→0<‖x i-x j‖ := by
 by_cases n:j=i
 --> n : j = i
 · simp [n]
 --> n : ¬j = i
 let l:X→ₗ[ℝ]Space := (LinearMap.proj i:X→ₗ[ℝ]Space)-(LinearMap.proj j:X→ₗ[ℝ]Space)
 have := Measure.addHaar_submodule volume l.ker (fun h=>by
  --> h : l.ker = ⊤  ⊢ False
  have : ee i 0∈l.ker := by rw [h];/-> ⊢ ee i 0 ∈ ⊤ -/ trivial
  simp [l,ee,n] at this)
 --> this : volume ↑l.ker = 0
 filter_upwards [measure_eq_zero_iff_ae_notMem.1 this] with x h _
 --> x : X;  h : x ∉ ↑l.ker;  a✝ : i ≠ j
 simpa [l] using h
def O:Space := !₂[-0.541,0.087,1.955]
lemma dr {g:ℝ→ℝ} (s:Sm g) (i k) (x:X) : HasDerivAt (fun t:ℝ=>g (‖(x+t•ee i k) i-O‖^2)) (deriv g (‖x i-O‖^2)*(2*(x i-O) k)) 0 :=
 (s.differentiable (by simp) _).hasDerivAt.comp_of_eq 0 ((zc i O).ds x k) (by simp)
def uu (g w m:ℝ→ℝ) (s:ℝ) := (1-w s-2*s*deriv w s+g s*m s^2/2)/s
lemma core {g w m:ℝ→ℝ} (sg:Sm g) (sw:Sm w) (gp:∀y:Space,0≤g (‖y‖^2)) (gz:∀s≥9,g s=0 ∧ deriv g s=0) (W:∀s,w s=(g s*m s-s*deriv g s)/2) (C:ℝ)
 (H:∀x:X,(∀i,0<‖x i-O‖)→(∀i j,i≠j→0<‖x i-x j‖)→∑i,(uu g w m (‖x i-O‖^2)-g (‖x i-O‖^2)*vi i x)≤C) : ∃e>0,∀f,Mo.IsState f→Q f≤e→mean (fun x=>∑i,1/‖x i-O‖^2) f≤C+0.001 := by
 let F (x:X) := ∑i,g (‖x i-O‖^2)
 have s:Sm F := ContDiff.sum fun i _=>sg.comp (zc i O).s
 have D (i k x) : d F i k x=deriv g (‖x i-O‖^2)*(2*(x i-O) k) := by
  apply dq s
  --> ⊢ HasDerivAt (fun t => F (x + t • ee i k)) (deriv g (‖x i - O‖ ^ 2) * (2 * (x i - O).ofLp k)) 0
  simp only [F,Fin.sum_univ_succAbove _ i]
  --> ⊢ HasDerivAt (fun t => g (‖(x + t • ee i k) i - O‖ ^ 2) + ∑ i_1, g (‖(x + t • ee i k) (i.succAbove i_1) - O‖ ^ 2)) … 0
  simpa [ee] using dr sg i k x
 have bd (u:ℝ→ℝ) (c:Continuous u) (z:∀s≥9,u s=0) : ∃A,∀s≥0,u s≤A := by
  obtain ⟨A,h⟩ := (isCompact_Icc (a:=(0:ℝ)) (b:=9)).bddAbove_image c.continuousOn
  --> A : ℝ;  h : A ∈ upperBounds (u '' Set.Icc 0 9)
  refine ⟨max A 0,fun s p=>?_⟩
  --> s : ℝ;  p : s ≥ 0  ⊢ u s ≤ max A 0
  rcases le_total s 9 with l|l
  --> l : s ≤ 9
  · exact le_max_of_le_left (h ⟨s,⟨p,l⟩,rfl⟩)
  --> l : 9 ≤ s
  · simp [z s l]
 obtain ⟨A,a⟩ := bd g sg.continuous fun s l=>(gz s l).1
 --> A : ℝ;  a : ∀ s ≥ 0, g s ≤ A
 have cd := sg.continuous_deriv (by simp)
 --> cd : Continuous (deriv g)
 obtain ⟨B,b⟩ := bd (fun s=>2*s*deriv g s^2) (by fun_prop) fun s l=>by simp [gz s l]
 --> B : ℝ;  b : ∀ s ≥ 0, 2 * s * deriv g s ^ 2 ≤ B
 obtain ⟨e,p,E⟩ := EL s (fun p x=>Equiv.sum_comp p fun i=>g (‖x i-O‖^2)) ((∑_:Fin 11,A)^2) B (fun x=>pow_le_pow_left₀ (Finset.sum_nonneg fun _ _=>gp _) (Finset.sum_le_sum fun _ _=>a _ (sq_nonneg _)) 2) (fun i x=>le_trans (by simp only [ki,D,ns,Fin.sum_univ_three];linarith) (b _ (sq_nonneg ‖x i-O‖)))
 --> e : ℝ;  p : e > 0
 --> E : ∀ (f : (Fin 11 → Space) → ℝ), Mo.IsState f → Q f ≤ e → ∃ v ≤ 1e-3, I (bi F f) v
 refine ⟨e,p,fun f S l=>?_⟩
 --> f : (Fin 11 → Space) → ℝ;  S : Mo.IsState f;  l : Q f ≤ e
 obtain ⟨v,vl,J⟩ := E f S l
 --> v : ℝ;  vl : v ≤ 1e-3;  J : I (bi F f) v
 obtain ⟨h,n⟩ := st S
 --> h : T f;  n : N f = 1
 choose r rp R using fun i=>hvz h S.2.2.1 i (fun y=>g (‖y-O‖^2)) (sg.continuous.comp (by fun_prop)) fun _=>gp _
 --> r : Fin 11 → ℝ;  rp : ∀ (i : Fin 11), r i ≥ 0
 --> R : ∀ (i : Fin 11), I (fun x => g (‖x i - O‖ ^ 2) * re f i x) (r i)
 have ws (i) : Sm fun x:X=>w (‖x i-O‖^2) := sw.comp (zc i O).s
 have L := (J.add (h.n.m C)).add (I.sum (fun i=>(ibp (h.s.m (ws i)) i O).sub (R i)) .univ)
 --> L : I (fun x => bi F f x + C * f x ^ 2 + ∑ i, ((∑ k, (x i - O).ofLp k * d (fun x => w (‖x i - O‖ ^ 2) * f x ^ 2) i k x) / ‖x i - O‖ ^ 2 + w (‖x i - O‖ ^ 2) * f x ^ 2 / ‖x i - O‖ ^ 2 - g (‖x i - O‖ ^ 2) * re f i x)) (v + C * N f + ∑ i, (0 - r i))
 refine (integral_mono_of_nonneg (.of_forall fun x=>by dsimp;positivity) L.1 ?_).trans ?_
 swap
 --> ⊢ ∫ (a : X), bi F f a + C * f a ^ 2 + ∑ i, ((∑ k, (a i - O).ofLp k * d (fun x => w (‖x i - O‖ ^ 2) * f x ^ 2) i k a) / ‖a i - O‖ ^ 2 + w (‖a i - O‖ ^ 2) * f a ^ 2 / ‖a i - O‖ ^ 2 - g (‖a i - O‖ ^ 2) * re f i a) ≤ C + 1e-3
 · rw [L.2,n];simp only [zero_sub,Finset.sum_neg_distrib];/-> ⊢ v + C * 1 + -∑ x, r x ≤ C + 1e-3 -/ linarith [Finset.sum_nonneg (s:=.univ) fun i _=>rp i]
 --> ⊢ (fun x => (fun x => ∑ i, 1 / ‖x i - O‖ ^ 2) x * f x ^ 2) ≤ᵐ[volume] fun x => bi F f x + C * f x ^ 2 + ∑ i, ((∑ k, (x i - O).ofLp k * d (fun x => w (‖x i - O‖ ^ 2) * f x ^ 2) i k x) / ‖x i - O‖ ^ 2 + w (‖x i - O‖ ^ 2) * f x ^ 2 / ‖x i - O‖ ^ 2 - g (‖x i - O‖ ^ 2) * re f i x)
 filter_upwards [ae_all_iff.2 fun i=>ane i O,ae_all_iff.2 fun i=>ae_all_iff.2 (apn i)] with x px pp
 --> x : X;  px : ∀ (i : Fin 11), 0 < ‖x i - O‖;  pp : ∀ (i i_1 : Fin 11), i ≠ i_1 → 0 < ‖x i - x i_1‖
 --> ⊢ (∑ i, 1 / ‖x i - O‖ ^ 2) * f x ^ 2 ≤ …
 grw [←H x px pp]
 --> ⊢ (∑ i, 1 / ‖x i - O‖ ^ 2) * f x ^ 2 ≤ bi F f x + (∑ i, (uu g w m (‖x i - O‖ ^ 2) - g (‖x i - O‖ ^ 2) * vi i x)) * f x ^ 2 + …
 simp only [bi,D];simp only [F,Finset.sum_mul,←Finset.sum_add_distrib]
 refine Finset.sum_le_sum fun i _=>?_
 --> i : Fin 11;  x✝ : i ∈ Finset.univ
 --> ⊢ 1 / ‖x i - O‖ ^ 2 * f x ^ 2 ≤ g (‖x i - O‖ ^ 2) * en f x + ∑ x_1, f x * (deriv g (‖x i - O‖ ^ 2) * (2 * (x i - O).ofLp x_1)) * d f i x_1 x / 2 + … * f x ^ 2 + …
 have dw (k) : d (fun x:X=>w (‖x i-O‖^2)) i k x=deriv w (‖x i-O‖^2)*(2*(x i-O) k) := dq (ws i) (dr sw i k x)
 simp only [dm (ws i) h.s.1,h.ds,dw]
 --> ⊢ 1 / ‖x i - O‖ ^ 2 * f x ^ 2 ≤ … + ((∑ x_1, (x i - O).ofLp x_1 * (deriv w (‖x i - O‖ ^ 2) * (2 * (x i - O).ofLp x_1) * f x ^ 2 + w (‖x i - O‖ ^ 2) * (2 * f x * d f i x_1 x))) / ‖x i - O‖ ^ 2 + … - g (‖x i - O‖ ^ 2) * re f i x)
 simp only [re,uu,W]
 have p := px i
 --> p : 0 < ‖x i - O‖  ⊢ (long)
 generalize x i-O=z at *
 --> z : Space
 --> dw : ∀ (k : Fin 3), d (fun x => w (‖x i - O‖ ^ 2)) i k x = deriv w (‖z‖ ^ 2) * (2 * z.ofLp k)
 --> p : 0 < ‖z‖  ⊢ (long)
 have q : 0≤g (‖z‖^2)*∑k,(d f i k x+z k*m (‖z‖^2)*f x/‖z‖^2)^2/2 := mul_nonneg (gp _) (by positivity)
 refine sub_nonneg.1 (q.trans_eq ?_)
 simp only [ki,Fin.sum_univ_three];field_simp
 simp only [ns,Fin.sum_univ_three];ring
lemma fin {C:ℝ} (cp:0≤C) (h:∃e>0,∀f,Mo.IsState f→Q f≤e→mean (fun x=>∑i,1/‖x i-O‖^2) f≤C) : 0≤quantity ∧ quantity≤C := by
 unfold quantity Particles.groundValue
 refine ⟨Real.sSup_nonneg' ⟨0,⟨1,one_pos,fun f _ _=>by unfold mean;positivity⟩,le_rfl⟩,?_⟩
 --> ⊢ sSup {a | ∃ ε > 0, ∀ (ψ : (Fin 11 → Space) → ℝ), (molecule 11 6 nuclei).IsState ψ → (molecule 11 6 nuclei).energy ψ ≤ (molecule 11 6 nuclei).groundEnergy + ε → a ≤ mean (fun x => ∑ i, 1 / ‖x i - !₂[-0.541, 87e-3, 1.955]‖ ^ 2) ψ} ≤ C
 by_cases n:∃f,Mo.IsState f
 --> n : ∃ f, Mo.IsState f
 · refine Real.sSup_le ?_ cp
   --> ⊢ ∀ x ∈ …, x ≤ C
   rintro a ⟨e,p,H⟩
   --> a e : ℝ;  p : e > 0
   --> H : ∀ (ψ : (Fin 11 → Space) → ℝ), (molecule 11 6 nuclei).IsState ψ → (molecule 11 6 nuclei).energy ψ ≤ (molecule 11 6 nuclei).groundEnergy + e → a ≤ mean (fun x => ∑ i, 1 / ‖x i - !₂[-0.541, 87e-3, 1.955]‖ ^ 2) ψ
   --> ⊢ a ≤ C
   obtain ⟨e',p',h⟩ := h
   --> e' : ℝ;  p' : e' > 0
   --> h : ∀ (f : (Fin 11 → Space) → ℝ), Mo.IsState f → Q f ≤ e' → mean (fun x => ∑ i, 1 / ‖x i - O‖ ^ 2) f ≤ C
   obtain ⟨_,⟨f,s,rfl⟩,l⟩ := Real.lt_sInf_add_pos (Set.Nonempty.image Mo.energy (s:={f|Mo.IsState f}) n) (lt_min p p')
   --> f : (Fin 11 → Space) → ℝ;  s : f ∈ {f | Mo.IsState f}
   --> l : Mo.energy f < sInf (Mo.energy '' {f | Mo.IsState f}) + min e e'
   change _<Mo.groundEnergy+_ at l
   --> l : Mo.energy f < Mo.groundEnergy + min e e'
   refine (H f s (l.le.trans (add_le_add le_rfl (min_le_left _ _)))).trans (h f s ?_)
   --> ⊢ Q f ≤ e'
   rw [qe (st s).1,(st s).2] at l;/-> l : Q f + Mo.groundEnergy * 1 < Mo.groundEnergy + min e e' -/ linarith [min_le_right e e']
 --> n : ¬∃ f, Mo.IsState f
 · have n := not_exists.1 n
   --> n : ∀ (x : (Fin 11 → Space) → ℝ), ¬Mo.IsState x
   simp [n,exists_gt,cp]
def En (l h x:ℝ) := l≤x ∧ x≤h
lemma ec (c) : En c c c := ⟨le_rfl,le_rfl⟩
section
variable {a b c e x y:ℝ}
lemma ea (h:En a b x) (H:En c e y) : En (a+c) (b+e) (x+y) := ⟨add_le_add h.1 H.1,add_le_add h.2 H.2⟩
lemma es (h:En a b x) (H:En c e y) : En (a-e) (b-c) (x-y) := ⟨sub_le_sub h.1 H.2,sub_le_sub h.2 H.1⟩
lemma emu (h:En a b x) (H:En c e y) : En (min (min (a*c) (a*e)) (min (b*c) (b*e))) (max (max (a*c) (a*e)) (max (b*c) (b*e))) (x*y) := …  -- left out, as it's proved elsewhere
lemma ex (h:En a b x) : En a.exp b.exp x.exp := ⟨Real.exp_le_exp.2 h.1,Real.exp_le_exp.2 h.2⟩
def gl (n:ℕ) (x:ℝ) := x⁻¹^n*expNegInvGlue x
lemma eg (n:ℕ) (h:En a b x) : En (if 0.0001<a then (1/b)^n*Real.exp (-(1/a)) else 0) (if 0.0001<a then (1/a)^n*Real.exp (-(1/b)) else ((n+3).factorial:ℝ)*|b|^3) (gl n x) := by
 obtain ⟨u,v⟩ := h
 --> u : a ≤ x;  v : x ≤ b
 split_ifs with p
 --> p : 1e-4 < a  ⊢ En ((1 / b) ^ n * Real.exp (-(1 / a))) ((1 / a) ^ n * Real.exp (-(1 / b))) (gl n x)
 · have : 0<a := by linarith
   have q : 0<x := by linarith
   have : 0<b := by linarith
   simp only [gl,expNegInvGlue,if_neg q.not_ge,one_div];/-> ⊢ En (b⁻¹ ^ n * Real.exp (-a⁻¹)) (a⁻¹ ^ n * Real.exp (-b⁻¹)) (x⁻¹ ^ n * Real.exp (-x⁻¹)) -/ constructor <;> gcongr
 --> p : ¬1e-4 < a  ⊢ En 0 (↑(n + 3).factorial * |b| ^ 3) (gl n x)
 unfold gl expNegInvGlue
 --> ⊢ En 0 (↑(n + 3).factorial * |b| ^ 3) (x⁻¹ ^ n * if x ≤ 0 then 0 else Real.exp (-x⁻¹))
 split_ifs with q
 --> q : x ≤ 0  ⊢ En 0 (↑(n + 3).factorial * |b| ^ 3) (x⁻¹ ^ n * 0)
 · rw [mul_zero];/-> ⊢ En 0 (↑(n + 3).factorial * |b| ^ 3) 0 -/ exact ⟨le_rfl,by positivity⟩
 --> q : ¬x ≤ 0  ⊢ En 0 (↑(n + 3).factorial * |b| ^ 3) (x⁻¹ ^ n * Real.exp (-x⁻¹))
 have q := not_le.1 q
 --> q : 0 < x
 refine ⟨by positivity,?_⟩
 --> ⊢ x⁻¹ ^ n * Real.exp (-x⁻¹) ≤ ↑(n + 3).factorial * |b| ^ 3
 grw [←pow_le_pow_left₀ q.le (v.trans (le_abs_self b)) 3]
 --> ⊢ x⁻¹ ^ n * Real.exp (-x⁻¹) ≤ ↑(n + 3).factorial * x ^ 3
 have := Real.pow_div_factorial_le_exp x⁻¹ (by positivity) (n+3)
 --> this : x⁻¹ ^ (n + 3) / ↑(n + 3).factorial ≤ Real.exp x⁻¹
 rw [div_le_iff₀ (by positivity),pow_add,inv_pow x 3,mul_inv_le_iff₀ (pow_pos q 3)] at this
 --> this : x⁻¹ ^ n ≤ Real.exp x⁻¹ * ↑(n + 3).factorial * x ^ 3
 rw [Real.exp_neg,mul_inv_le_iff₀ (by positivity)];/-> ⊢ x⁻¹ ^ n ≤ ↑(n + 3).factorial * x ^ 3 * Real.exp x⁻¹ -/ linarith
end
lemma gd (n x) : HasDerivAt (gl n) (gl (n+2) x-n*gl (n+1) x) x := by
 have := expNegInvGlue.hasDerivAt_polynomial_eval_inv_mul (Polynomial.X^n) x
 simp only [Polynomial.eval_pow,Polynomial.eval_X,Polynomial.derivative_X_pow] at this
 refine this.congr_deriv ?_
 cases n <;> simp [gl]
 ring
lemma gd0 (x) : HasDerivAt (gl 0) (gl 2 x) x := by simpa using gd 0 x
@[fun_prop] lemma gs0 : ContDiff ℝ (⊤:ℕ∞) (gl 0) := by unfold gl;/-> ⊢ ContDiff ℝ ↑⊤ fun x => x⁻¹ ^ 0 * expNegInvGlue x -/ simpa using expNegInvGlue.contDiff (n:=⊤)
@[fun_prop] lemma gs2 : ContDiff ℝ (⊤:ℕ∞) (gl 2) := by
 rw [←deriv_eq gd0];/-> ⊢ ContDiff ℝ (↑⊤) (deriv (gl 0)) -/ exact (contDiff_infty_iff_deriv.1 gs0).2
lemma cell (p:ℕ→ℝ) (r:ℝ) (h:p 0≤r) (n) (H:r<p n) : ∃i<n,En (p i) (p (i+1)) r := by
 induction n with
 --> H : r < p 0  ⊢ ∃ i < 0, En (p i) (p (i + 1)) r
 | zero => linarith
 | succ n k =>
  --> k : r < p n → ∃ i < n, En (p i) (p (i + 1)) r;  H : r < p (n + 1)
  --> ⊢ ∃ i < n + 1, En (p i) (p (i + 1)) r
  rcases lt_or_ge r (p n) with l|l
  --> l : r < p n
  · obtain ⟨i,a,b⟩ := k l;/-> i : ℕ;  a : i < n;  b : En (p i) (p (i + 1)) r -/ exact ⟨i,by omega,b⟩
  --> l : p n ≤ r
  · exact ⟨n,by omega,l,H.le⟩
lemma pairs (u g a b:Fin 11→ℝ) (k:Fin 11→Fin 11→ℝ) (C:ℝ) (z:∀i,k i i=0)
 (H:∀i j,i≠j→5.5*(u i+a i^2+b i^2+(u j+a j^2+b j^2))+110*(a i*a j+b i*b j)-55*(g i*k i j+g j*k j i)≤C) : ∑i,(u i-g i*∑j,k i j)≤C := by
 have := Finset.sum_le_sum (s:=.univ) fun i _=>Finset.sum_le_sum (s:=Finset.univ.erase i) fun j m=>H i j (Finset.ne_of_mem_erase m).symm
 --> this : ∑ i, ∑ i_1 ∈ Finset.univ.erase i, (5.5 * (u i + a i ^ 2 + b i ^ 2 + (u i_1 + a i_1 ^ 2 + b i_1 ^ 2)) + 110 * (a i * a i_1 + b i * b i_1) - 55 * (g i * k i i_1 + g i_1 * k i_1 i)) ≤ ∑ i, ∑ i ∈ Finset.univ.erase i, C
 have s1 := sq_nonneg (∑i,a i)
 --> s1 : 0 ≤ (∑ i, a i) ^ 2
 have s2 := sq_nonneg (∑i,b i)
 --> s2 : 0 ≤ (∑ i, b i) ^ 2
 simp only [Finset.sum_erase_eq_sub (Finset.mem_univ _),z] at this
 --> this : ∑ x, (∑ i, (5.5 * (u x + a x ^ 2 + b x ^ 2 + (u i + a i ^ 2 + b i ^ 2)) + 110 * (a x * a i + b x * b i) - 55 * (g x * k x i + g i * k i x)) - (5.5 * (u x + a x ^ 2 + b x ^ 2 + (u x + a x ^ 2 + b x ^ 2)) + 110 * (a x * a x + b x * b x) - 55 * (g x * 0 + g x * 0))) ≤ ∑ x, (∑ i, C - C)
 simp only [Fin.sum_univ_succ,Fin.sum_univ_zero,z] at this s1 s2 ⊢
 linarith
lemma atb (y:Space) (r:ℝ) (h:‖y-O‖≤r) (l:r≤2.31) : att y≤1/‖y-O‖+(5/(2.362-r)+4/(2.993-r)+1/(3.91-r)+1/(4.052-r)) := by
 have k (c:Space) (z D:ℝ) (p:0≤z) (q:2.31<D) (H:D^2≤‖c-O‖^2) : z/‖y-c‖≤z/(D-r) := by
  have := le_of_sq_le_sq H (norm_nonneg _)
  --> this : D ≤ ‖c - O‖
  apply div_le_div_of_nonneg_left p (by linarith)
  --> ⊢ D - r ≤ ‖y - c‖
  linarith [norm_sub_le_norm_sub_add_norm_sub c y O,norm_sub_rev c y]
 have e (a b c d e:ℝ) : a+(b+c+d+e)=b+(c+(d+(a+e))) := by ring
 rw [e]
 --> ⊢ att y ≤ 5 / (2.362 - r) + (4 / (2.993 - r) + (1 / (3.91 - r) + (1 / ‖y - O‖ + 1 / (4.052 - r))))
 simp only [att,nuclei,List.map,List.sum_cons,List.sum_nil,add_zero]
 --> ⊢ 5 / ‖y - !₂[-0.135, -1.175, 0]‖ + (4 / ‖y - !₂[0.226, 2.221, 0]‖ + (1 / ‖y - !₂[-0.541, 87e-3, -1.955]‖ + (1 / ‖y - !₂[-0.541, 87e-3, 1.955]‖ + 1 / ‖y - !₂[0.852, -3.178, 0]‖))) ≤ …
 refine add_le_add ?_ (add_le_add ?_ (add_le_add ?_ (add_le_add le_rfl ?_)))
 --> ⊢ 5 / ‖y - !₂[-0.135, -1.175, 0]‖ ≤ 5 / (2.362 - r)
 all_goals
  apply k _ _ _ (by norm_num) (by norm_num)
  rw [ns];simp [O,Fin.sum_univ_three];norm_num
open Numerics
lemma n1 {i r} (h:En (pt i) (pt (i+1)) r) : En (l1 i) (h1 i) (r*r) := by
 have t := emu h h
 --> t : En (min (min (pt i * pt i) (pt i * pt (i + 1))) (min (pt (i + 1) * pt i) (pt (i + 1) * pt (i + 1)))) (max (max (pt i * pt i) (pt i * pt (i + 1))) (max (pt (i + 1) * pt i) (pt (i + 1) * pt (i + 1)))) (r * r)
 exact t
lemma n2 {i r} (h:En (pt i) (pt (i+1)) r) : En (l2 i) (h2 i) ((50000000/100000000:ℝ)*(r*r)) := by
 have t := emu (ec (50000000/100000000)) (n1 h)
 --> t : En (min (min (50000000 / 100000000 * l1 i) (50000000 / 100000000 * h1 i)) (min (50000000 / 100000000 * l1 i) (50000000 / 100000000 * h1 i))) (max (max (50000000 / 100000000 * l1 i) (50000000 / 100000000 * h1 i)) (max (50000000 / 100000000 * l1 i) (50000000 / 100000000 * h1 i))) (50000000 / 100000000 * (r * r))
 exact t
lemma n3 {i r} (h:En (pt i) (pt (i+1)) r) : En (l3 i) (h3 i) (Real.exp ((50000000/100000000:ℝ)*(r*r))) := by
 have t := ex (n2 h)
 --> t : En (Real.exp (l2 i)) (Real.exp (h2 i)) (Real.exp (50000000 / 100000000 * (r * r)))
 exact t
lemma n4 {i r} (h:En (pt i) (pt (i+1)) r) : En (l4 i) (h4 i) ((-30000000/100000000:ℝ)*(r*r)) := by
 have t := emu (ec (-30000000/100000000)) (n1 h)
 --> t : En (min (min (-30000000 / 100000000 * l1 i) (-30000000 / 100000000 * h1 i)) (min (-30000000 / 100000000 * l1 i) (-30000000 / 100000000 * h1 i))) (max (max (-30000000 / 100000000 * l1 i) (-30000000 / 100000000 * h1 i)) (max (-30000000 / 100000000 * l1 i) (-30000000 / 100000000 * h1 i))) (-30000000 / 100000000 * (r * r))
 exact t
lemma n5 {i r} (h:En (pt i) (pt (i+1)) r) : En (l5 i) (h5 i) (Real.exp ((-30000000/100000000:ℝ)*(r*r))) := by
 have t := ex (n4 h)
 --> t : En (Real.exp (l4 i)) (Real.exp (h4 i)) (Real.exp (-30000000 / 100000000 * (r * r)))
 exact t
lemma n6 {i r} (h:En (pt i) (pt (i+1)) r) : En (l6 i) (h6 i) ((-100000000/100000000:ℝ)*(r*r)) := by
 have t := emu (ec (-100000000/100000000)) (n1 h)
 exact t
lemma n7 {i r} (h:En (pt i) (pt (i+1)) r) : En (l7 i) (h7 i) (Real.exp ((-100000000/100000000:ℝ)*(r*r))) := by
 have t := ex (n6 h)
 exact t
lemma n8 {i r} (h:En (pt i) (pt (i+1)) r) : En (l8 i) (h8 i) ((-250000000/100000000:ℝ)*(r*r)) := by
 have t := emu (ec (-250000000/100000000)) (n1 h)
 exact t
lemma n9 {i r} (h:En (pt i) (pt (i+1)) r) : En (l9 i) (h9 i) (Real.exp ((-250000000/100000000:ℝ)*(r*r))) := by
 have t := ex (n8 h)
 exact t
lemma n10 {i r} (h:En (pt i) (pt (i+1)) r) : En (l10 i) (h10 i) ((-700000000/100000000:ℝ)*(r*r)) := by
 have t := emu (ec (-700000000/100000000)) (n1 h)
 exact t
lemma n11 {i r} (h:En (pt i) (pt (i+1)) r) : En (l11 i) (h11 i) (Real.exp ((-700000000/100000000:ℝ)*(r*r))) := by
 have t := ex (n10 h)
 exact t
lemma n12 {i r} (h:En (pt i) (pt (i+1)) r) : En (l12 i) (h12 i) ((-2500000000/100000000:ℝ)*(r*r)) := by
 have t := emu (ec (-2500000000/100000000)) (n1 h)
 exact t
lemma n13 {i r} (h:En (pt i) (pt (i+1)) r) : En (l13 i) (h13 i) (Real.exp ((-2500000000/100000000:ℝ)*(r*r))) := by
 have t := ex (n12 h)
 exact t
lemma n14 {i r} (h:En (pt i) (pt (i+1)) r) : En (l14 i) (h14 i) ((118117000/100000000:ℝ)*(Real.exp ((50000000/100000000:ℝ)*(r*r)))) := by
 have t := emu (ec (118117000/100000000)) (n3 h)
 --> t : En (min (min (118117000 / 100000000 * l3 i) (118117000 / 100000000 * h3 i)) (min (118117000 / 100000000 * l3 i) (118117000 / 100000000 * h3 i))) (max (max (118117000 / 100000000 * l3 i) (118117000 / 100000000 * h3 i)) (max (118117000 / 100000000 * l3 i) (118117000 / 100000000 * h3 i))) (118117000 / 100000000 * Real.exp (50000000 / 100000000 * (r * r)))
 exact t
lemma n15 {i r} (h:En (pt i) (pt (i+1)) r) : En (l15 i) (h15 i) ((-1327405000/100000000:ℝ)*(Real.exp ((-30000000/100000000:ℝ)*(r*r)))) := by
 have t := emu (ec (-1327405000/100000000)) (n5 h)
 --> t : En (min (min (-1327405000 / 100000000 * l5 i) (-1327405000 / 100000000 * h5 i)) (min (-1327405000 / 100000000 * l5 i) (-1327405000 / 100000000 * h5 i))) (max (max (-1327405000 / 100000000 * l5 i) (-1327405000 / 100000000 * h5 i)) (max (-1327405000 / 100000000 * l5 i) (-1327405000 / 100000000 * h5 i))) (-1327405000 / 100000000 * Real.exp (-30000000 / 100000000 * (r * r)))
 exact t
lemma n16 {i r} (h:En (pt i) (pt (i+1)) r) : En (l16 i) (h16 i) ((3063929000/100000000:ℝ)*(Real.exp ((-100000000/100000000:ℝ)*(r*r)))) := by
 have t := emu (ec (3063929000/100000000)) (n7 h)
 exact t
lemma n17 {i r} (h:En (pt i) (pt (i+1)) r) : En (l17 i) (h17 i) ((-889645000/100000000:ℝ)*(Real.exp ((-250000000/100000000:ℝ)*(r*r)))) := by
 have t := emu (ec (-889645000/100000000)) (n9 h)
 exact t
lemma n18 {i r} (h:En (pt i) (pt (i+1)) r) : En (l18 i) (h18 i) ((2920953000/100000000:ℝ)*(Real.exp ((-700000000/100000000:ℝ)*(r*r)))) := by
 have t := emu (ec (2920953000/100000000)) (n11 h)
 exact t
lemma n19 {i r} (h:En (pt i) (pt (i+1)) r) : En (l19 i) (h19 i) ((2596170000/100000000:ℝ)*(Real.exp ((-2500000000/100000000:ℝ)*(r*r)))) := by
 have t := emu (ec (2596170000/100000000)) (n13 h)
 exact t
lemma n20 {i r} (h:En (pt i) (pt (i+1)) r) : En (l20 i) (h20 i) (((118117000/100000000:ℝ)*(Real.exp ((50000000/100000000:ℝ)*(r*r))))+((-1327405000/100000000:ℝ)*(Real.exp ((-30000000/100000000:ℝ)*(r*r))))) := by
 have t := ea (n14 h) (n15 h)
 --> t : En (l14 i + l15 i) (h14 i + h15 i) (118117000 / 100000000 * Real.exp (50000000 / 100000000 * (r * r)) + -1327405000 / 100000000 * Real.exp (-30000000 / 100000000 * (r * r)))
 exact t
lemma n21 {i r} (h:En (pt i) (pt (i+1)) r) : En (l21 i) (h21 i) ((((118117000/100000000:ℝ)*(Real.exp ((50000000/100000000:ℝ)*(r*r))))+((-1327405000/100000000:ℝ)*(Real.exp ((-30000000/100000000:ℝ)*(r*r)))))+((3063929000/100000000:ℝ)*(Real.exp ((-100000000/100000000:ℝ)*(r*r))))) := by
 have t := ea (n20 h) (n16 h)
 exact t
lemma n22 {i r} (h:En (pt i) (pt (i+1)) r) : En (l22 i) (h22 i) (((((118117000/100000000:ℝ)*(Real.exp ((50000000/100000000:ℝ)*(r*r))))+((-1327405000/100000000:ℝ)*(Real.exp ((-30000000/100000000:ℝ)*(r*r)))))+((3063929000/100000000:ℝ)*(Real.exp ((-100000000/100000000:ℝ)*(r*r)))))+((-889645000/100000000:ℝ)*(Real.exp ((-250000000/100000000:ℝ)*(r*r))))) := by
 have t := ea (n21 h) (n17 h)
 exact t
lemma n23 {i r} (h:En (pt i) (pt (i+1)) r) : En (l23 i) (h23 i) ((((((118117000/100000000:ℝ)*(Real.exp ((50000000/100000000:ℝ)*(r*r))))+((-1327405000/100000000:ℝ)*(Real.exp ((-30000000/100000000:ℝ)*(r*r)))))+((3063929000/100000000:ℝ)*(Real.exp ((-100000000/100000000:ℝ)*(r*r)))))+((-889645000/100000000:ℝ)*(Real.exp ((-250000000/100000000:ℝ)*(r*r)))))+((2920953000/100000000:ℝ)*(Real.exp ((-700000000/100000000:ℝ)*(r*r))))) := by
 have t := ea (n22 h) (n18 h)
 --> t : En (l22 i + l18 i) (h22 i + h18 i) (118117000 / 100000000 * Real.exp (50000000 / 100000000 * (r * r)) + -1327405000 / 100000000 * Real.exp (-30000000 / 100000000 * (r * r)) + 3063929000 / 100000000 * Real.exp (-100000000 / 100000000 * (r * r)) + -889645000 / 100000000 * Real.exp (-250000000 / 100000000 * (r * r)) + 2920953000 / 100000000 * Real.exp (-700000000 / 100000000 * (r * r)))
 exact t
lemma n24 {i r} (h:En (pt i) (pt (i+1)) r) : En (l24 i) (h24 i) (((((((118117000/100000000:ℝ)*(Real.exp ((50000000/100000000:ℝ)*(r*r))))+((-1327405000/100000000:ℝ)*(Real.exp ((-30000000/100000000:ℝ)*(r*r)))))+((3063929000/100000000:ℝ)*(Real.exp ((-100000000/100000000:ℝ)*(r*r)))))+((-889645000/100000000:ℝ)*(Real.exp ((-250000000/100000000:ℝ)*(r*r)))))+((2920953000/100000000:ℝ)*(Real.exp ((-700000000/100000000:ℝ)*(r*r)))))+((2596170000/100000000:ℝ)*(Real.exp ((-2500000000/100000000:ℝ)*(r*r))))) := by
 have t := ea (n23 h) (n19 h)
 exact t
def p0 (s:ℝ):ℝ := (((((((118117000/100000000:ℝ)*(Real.exp ((50000000/100000000:ℝ)*s)))+((-1327405000/100000000:ℝ)*(Real.exp ((-30000000/100000000:ℝ)*s))))+((3063929000/100000000:ℝ)*(Real.exp ((-100000000/100000000:ℝ)*s))))+((-889645000/100000000:ℝ)*(Real.exp ((-250000000/100000000:ℝ)*s))))+((2920953000/100000000:ℝ)*(Real.exp ((-700000000/100000000:ℝ)*s))))+((2596170000/100000000:ℝ)*(Real.exp ((-2500000000/100000000:ℝ)*s))))

-- Left out here: 12 repetitive declarations (n25, n26, n27, …, p1).
lemma dp0 (s) : HasDerivAt p0 (p1 s) s := ((((((((hasDerivAt_id' s).const_mul (50000000/100000000:ℝ)).exp.const_mul (118117000/100000000:ℝ)).add (((hasDerivAt_id' s).const_mul (-30000000/100000000:ℝ)).exp.const_mul (-1327405000/100000000:ℝ))).add (((hasDerivAt_id' s).const_mul (-100000000/100000000:ℝ)).exp.const_mul (3063929000/100000000:ℝ))).add (((hasDerivAt_id' s).const_mul (-250000000/100000000:ℝ)).exp.const_mul (-889645000/100000000:ℝ))).add (((hasDerivAt_id' s).const_mul (-700000000/100000000:ℝ)).exp.const_mul (2920953000/100000000:ℝ))).add (((hasDerivAt_id' s).const_mul (-2500000000/100000000:ℝ)).exp.const_mul (2596170000/100000000:ℝ))).congr_deriv (by unfold p1;ring)

-- Left out here: 50 repetitive declarations (n36, n37, n38, …, dm0).
lemma n81 {i r} (h:En (pt i) (pt (i+1)) r) : En (l81 i) (h81 i) ((529000000/100000000:ℝ)-(r*r)) := by
 have t := es (ec (529000000/100000000)) (n1 h)
 --> t : En (529000000 / 100000000 - h1 i) (529000000 / 100000000 - l1 i) (529000000 / 100000000 - r * r)
 exact t
lemma n82 {i r} (h:En (pt i) (pt (i+1)) r) : En (l82 i) (h82 i) ((10381569/100000000:ℝ)*((529000000/100000000:ℝ)-(r*r))) := by
 have t := emu (ec (10381569/100000000)) (n81 h)
 --> t : En (min (min (10381569 / 100000000 * l81 i) (10381569 / 100000000 * h81 i)) (min (10381569 / 100000000 * l81 i) (10381569 / 100000000 * h81 i))) (max (max (10381569 / 100000000 * l81 i) (10381569 / 100000000 * h81 i)) (max (10381569 / 100000000 * l81 i) (10381569 / 100000000 * h81 i))) (10381569 / 100000000 * (529000000 / 100000000 - r * r))
 exact t
def tt (s:ℝ):ℝ := ((10381569/100000000:ℝ)*((529000000/100000000:ℝ)-s))
lemma n83 {i r} (h:En (pt i) (pt (i+1)) r) : En (l83 i) (h83 i) (gl 0 (tt (r*r))) := by
 have t := eg 0 (n82 h)
 --> t : En (if 1e-4 < l82 i then (1 / h82 i) ^ 0 * Real.exp (-(1 / l82 i)) else 0) (if 1e-4 < l82 i then (1 / l82 i) ^ 0 * Real.exp (-(1 / h82 i)) else ↑(0 + 3).factorial * |h82 i| ^ 3) (gl 0 (10381569 / 100000000 * (529000000 / 100000000 - r * r)))
 exact t
lemma n84 {i r} (h:En (pt i) (pt (i+1)) r) : En (l84 i) (h84 i) (gl 2 (tt (r*r))) := by
 have t := eg 2 (n82 h)
 exact t
lemma n85 {i r} (h:En (pt i) (pt (i+1)) r) : En (l85 i) (h85 i) ((10381569/100000000:ℝ)*(gl 2 (tt (r*r)))) := by
 have t := emu (ec (10381569/100000000)) (n84 h)
 --> t : En (min (min (10381569 / 100000000 * l84 i) (10381569 / 100000000 * h84 i)) (min (10381569 / 100000000 * l84 i) (10381569 / 100000000 * h84 i))) (max (max (10381569 / 100000000 * l84 i) (10381569 / 100000000 * h84 i)) (max (10381569 / 100000000 * l84 i) (10381569 / 100000000 * h84 i))) (10381569 / 100000000 * gl 2 (tt (r * r)))
 exact t
lemma n86 {i r} (h:En (pt i) (pt (i+1)) r) : En (l86 i) (h86 i) (gl 4 (tt (r*r))) := by
 have t := eg 4 (n82 h)
 exact t
lemma n87 {i r} (h:En (pt i) (pt (i+1)) r) : En (l87 i) (h87 i) (gl 3 (tt (r*r))) := by
 have t := eg 3 (n82 h)
 exact t
lemma n88 {i r} (h:En (pt i) (pt (i+1)) r) : En (l88 i) (h88 i) ((2:ℝ)*(gl 3 (tt (r*r)))) := by
 have t := emu (ec (2)) (n87 h)
 --> t : En (min (min (2 * l87 i) (2 * h87 i)) (min (2 * l87 i) (2 * h87 i))) (max (max (2 * l87 i) (2 * h87 i)) (max (2 * l87 i) (2 * h87 i))) (2 * gl 3 (tt (r * r)))
 exact t
lemma n89 {i r} (h:En (pt i) (pt (i+1)) r) : En (l89 i) (h89 i) ((gl 4 (tt (r*r)))-((2:ℝ)*(gl 3 (tt (r*r))))) := by
 have t := es (n86 h) (n88 h)
 --> t : En (l86 i - h88 i) (h86 i - l88 i) (gl 4 (tt (r * r)) - 2 * gl 3 (tt (r * r)))
 exact t
lemma n90 {i r} (h:En (pt i) (pt (i+1)) r) : En (l90 i) (h90 i) ((10381569/100000000:ℝ)*((gl 4 (tt (r*r)))-((2:ℝ)*(gl 3 (tt (r*r)))))) := by
 have t := emu (ec (10381569/100000000)) (n89 h)
 --> t : En (min (min (10381569 / 100000000 * l89 i) (10381569 / 100000000 * h89 i)) (min (10381569 / 100000000 * l89 i) (10381569 / 100000000 * h89 i))) (max (max (10381569 / 100000000 * l89 i) (10381569 / 100000000 * h89 i)) (max (10381569 / 100000000 * l89 i) (10381569 / 100000000 * h89 i))) (10381569 / 100000000 * (gl 4 (tt (r * r)) - 2 * gl 3 (tt (r * r))))
 exact t
lemma n91 {i r} (h:En (pt i) (pt (i+1)) r) : En (l91 i) (h91 i) ((10381569/100000000:ℝ)*((10381569/100000000:ℝ)*((gl 4 (tt (r*r)))-((2:ℝ)*(gl 3 (tt (r*r))))))) := by
 have t := emu (ec (10381569/100000000)) (n90 h)
 exact t
lemma n92 {i r} (h:En (pt i) (pt (i+1)) r) : En (l92 i) (h92 i) ((gl 0 (tt (r*r)))*(p0 (r*r))) := by
 have t := emu (n83 h) (n24 h)
 exact t
def g0 (s:ℝ):ℝ := ((gl 0 (tt s))*(p0 s))
lemma n93 {i r} (h:En (pt i) (pt (i+1)) r) : En (l93 i) (h93 i) ((gl 0 (tt (r*r)))*(p1 (r*r))) := by
 have t := emu (n83 h) (n35 h)
 exact t
lemma n94 {i r} (h:En (pt i) (pt (i+1)) r) : En (l94 i) (h94 i) (((10381569/100000000:ℝ)*(gl 2 (tt (r*r))))*(p0 (r*r))) := by
 have t := emu (n85 h) (n24 h)
 exact t
lemma n95 {i r} (h:En (pt i) (pt (i+1)) r) : En (l95 i) (h95 i) (((gl 0 (tt (r*r)))*(p1 (r*r)))-(((10381569/100000000:ℝ)*(gl 2 (tt (r*r))))*(p0 (r*r)))) := by
 have t := es (n93 h) (n94 h)
 --> t : En (l93 i - h94 i) (h93 i - l94 i) (gl 0 (tt (r * r)) * p1 (r * r) - 10381569 / 100000000 * gl 2 (tt (r * r)) * p0 (r * r))
 exact t
def g1 (s:ℝ):ℝ := (((gl 0 (tt s))*(p1 s))-(((10381569/100000000:ℝ)*(gl 2 (tt s)))*(p0 s)))
lemma n96 {i r} (h:En (pt i) (pt (i+1)) r) : En (l96 i) (h96 i) ((gl 0 (tt (r*r)))*(p2 (r*r))) := by
 have t := emu (n83 h) (n46 h)
 exact t
lemma n97 {i r} (h:En (pt i) (pt (i+1)) r) : En (l97 i) (h97 i) ((2:ℝ)*((10381569/100000000:ℝ)*(gl 2 (tt (r*r))))) := by
 have t := emu (ec (2)) (n85 h)
 --> t : En (min (min (2 * l85 i) (2 * h85 i)) (min (2 * l85 i) (2 * h85 i))) (max (max (2 * l85 i) (2 * h85 i)) (max (2 * l85 i) (2 * h85 i))) (2 * (10381569 / 100000000 * gl 2 (tt (r * r))))
 exact t
lemma n98 {i r} (h:En (pt i) (pt (i+1)) r) : En (l98 i) (h98 i) (((2:ℝ)*((10381569/100000000:ℝ)*(gl 2 (tt (r*r)))))*(p1 (r*r))) := by
 have t := emu (n97 h) (n35 h)
 exact t
lemma n99 {i r} (h:En (pt i) (pt (i+1)) r) : En (l99 i) (h99 i) (((gl 0 (tt (r*r)))*(p2 (r*r)))-(((2:ℝ)*((10381569/100000000:ℝ)*(gl 2 (tt (r*r)))))*(p1 (r*r)))) := by
 have t := es (n96 h) (n98 h)
 exact t
lemma n100 {i r} (h:En (pt i) (pt (i+1)) r) : En (l100 i) (h100 i) (((10381569/100000000:ℝ)*((10381569/100000000:ℝ)*((gl 4 (tt (r*r)))-((2:ℝ)*(gl 3 (tt (r*r)))))))*(p0 (r*r))) := by
 have t := emu (n91 h) (n24 h)
 exact t
lemma n101 {i r} (h:En (pt i) (pt (i+1)) r) : En (l101 i) (h101 i) ((((gl 0 (tt (r*r)))*(p2 (r*r)))-(((2:ℝ)*((10381569/100000000:ℝ)*(gl 2 (tt (r*r)))))*(p1 (r*r))))+(((10381569/100000000:ℝ)*((10381569/100000000:ℝ)*((gl 4 (tt (r*r)))-((2:ℝ)*(gl 3 (tt (r*r)))))))*(p0 (r*r)))) := by
 have t := ea (n99 h) (n100 h)
 --> t : En (l99 i + l100 i) (h99 i + h100 i) (gl 0 (tt (r * r)) * p2 (r * r) - 2 * (10381569 / 100000000 * gl 2 (tt (r * r))) * p1 (r * r) + 10381569 / 100000000 * (10381569 / 100000000 * (gl 4 (tt (r * r)) - 2 * gl 3 (tt (r * r)))) * p0 (r * r))
 exact t
def g2 (s:ℝ):ℝ := ((((gl 0 (tt s))*(p2 s))-(((2:ℝ)*((10381569/100000000:ℝ)*(gl 2 (tt s))))*(p1 s)))+(((10381569/100000000:ℝ)*((10381569/100000000:ℝ)*((gl 4 (tt s))-((2:ℝ)*(gl 3 (tt s))))))*(p0 s)))
lemma n102 {i r} (h:En (pt i) (pt (i+1)) r) : En (l102 i) (h102 i) ((50000000/100000000:ℝ)*(g0 (r*r))) := by
 have t := emu (ec (50000000/100000000)) (n92 h)
 --> t : En (min (min (50000000 / 100000000 * l92 i) (50000000 / 100000000 * h92 i)) (min (50000000 / 100000000 * l92 i) (50000000 / 100000000 * h92 i))) (max (max (50000000 / 100000000 * l92 i) (50000000 / 100000000 * h92 i)) (max (50000000 / 100000000 * l92 i) (50000000 / 100000000 * h92 i))) (50000000 / 100000000 * (gl 0 (tt (r * r)) * p0 (r * r)))
 exact t
lemma n103 {i r} (h:En (pt i) (pt (i+1)) r) : En (l103 i) (h103 i) (((50000000/100000000:ℝ)*(g0 (r*r)))*(m0 (r*r))) := by
 have t := emu (n102 h) (n69 h)
 exact t
lemma n104 {i r} (h:En (pt i) (pt (i+1)) r) : En (l104 i) (h104 i) ((m0 (r*r))-(1:ℝ)) := by
 have t := es (n69 h) (ec (1))
 exact t
lemma n105 {i r} (h:En (pt i) (pt (i+1)) r) : En (l105 i) (h105 i) ((((50000000/100000000:ℝ)*(g0 (r*r)))*(m0 (r*r)))*((m0 (r*r))-(1:ℝ))) := by
 have t := emu (n103 h) (n104 h)
 --> t : En (min (min (l103 i * l104 i) (l103 i * h104 i)) (min (h103 i * l104 i) (h103 i * h104 i))) (max (max (l103 i * l104 i) (l103 i * h104 i)) (max (h103 i * l104 i) (h103 i * h104 i))) (50000000 / 100000000 * g0 (r * r) * m0 (r * r) * (m0 (r * r) - 1))
 exact t
lemma n106 {i r} (h:En (pt i) (pt (i+1)) r) : En (l106 i) (h106 i) ((1:ℝ)+((((50000000/100000000:ℝ)*(g0 (r*r)))*(m0 (r*r)))*((m0 (r*r))-(1:ℝ)))) := by
 have t := ea (ec (1)) (n105 h)
 --> t : En (1 + l105 i) (1 + h105 i) (1 + 50000000 / 100000000 * g0 (r * r) * m0 (r * r) * (m0 (r * r) - 1))
 exact t
lemma n107 {i r} (h:En (pt i) (pt (i+1)) r) : En (l107 i) (h107 i) ((150000000/100000000:ℝ)-(m0 (r*r))) := by
 have t := es (ec (150000000/100000000)) (n69 h)
 exact t
lemma n108 {i r} (h:En (pt i) (pt (i+1)) r) : En (l108 i) (h108 i) ((g1 (r*r))*((150000000/100000000:ℝ)-(m0 (r*r)))) := by
 have t := emu (n95 h) (n107 h)
 --> t : En (min (min (l95 i * l107 i) (l95 i * h107 i)) (min (h95 i * l107 i) (h95 i * h107 i))) (max (max (l95 i * l107 i) (l95 i * h107 i)) (max (h95 i * l107 i) (h95 i * h107 i))) ((gl 0 (tt (r * r)) * p1 (r * r) - 10381569 / 100000000 * gl 2 (tt (r * r)) * p0 (r * r)) * (150000000 / 100000000 - m0 (r * r)))
 exact t
lemma n109 {i r} (h:En (pt i) (pt (i+1)) r) : En (l109 i) (h109 i) ((r*r)*(g2 (r*r))) := by
 have t := emu (n1 h) (n101 h)
 exact t
lemma n110 {i r} (h:En (pt i) (pt (i+1)) r) : En (l110 i) (h110 i) (((g1 (r*r))*((150000000/100000000:ℝ)-(m0 (r*r))))+((r*r)*(g2 (r*r)))) := by
 have t := ea (n108 h) (n109 h)
 --> t : En (l108 i + l109 i) (h108 i + h109 i) (g1 (r * r) * (150000000 / 100000000 - m0 (r * r)) + r * r * g2 (r * r))
 exact t
lemma n111 {i r} (h:En (pt i) (pt (i+1)) r) : En (l111 i) (h111 i) ((g0 (r*r))*(m1 (r*r))) := by
 have t := emu (n92 h) (n80 h)
 exact t
lemma n112 {i r} (h:En (pt i) (pt (i+1)) r) : En (l112 i) (h112 i) ((((g1 (r*r))*((150000000/100000000:ℝ)-(m0 (r*r))))+((r*r)*(g2 (r*r))))-((g0 (r*r))*(m1 (r*r)))) := by
 have t := es (n110 h) (n111 h)
 --> t : En (l110 i - h111 i) (h110 i - l111 i) (g1 (r * r) * (150000000 / 100000000 - m0 (r * r)) + r * r * g2 (r * r) - g0 (r * r) * m1 (r * r))
 exact t
lemma n113 {i r} (h:En (pt i) (pt (i+1)) r) : En (l113 i) (h113 i) ((r*r)*((((g1 (r*r))*((150000000/100000000:ℝ)-(m0 (r*r))))+((r*r)*(g2 (r*r))))-((g0 (r*r))*(m1 (r*r))))) := by
 have t := emu (n1 h) (n112 h)
 exact t
lemma n114 {i r} (h:En (pt i) (pt (i+1)) r) : En (l114 i) (h114 i) (((1:ℝ)+((((50000000/100000000:ℝ)*(g0 (r*r)))*(m0 (r*r)))*((m0 (r*r))-(1:ℝ))))+((r*r)*((((g1 (r*r))*((150000000/100000000:ℝ)-(m0 (r*r))))+((r*r)*(g2 (r*r))))-((g0 (r*r))*(m1 (r*r)))))) := by
 have t := ea (n106 h) (n113 h)
 --> t : En (l106 i + l113 i) (h106 i + h113 i) (1 + 50000000 / 100000000 * g0 (r * r) * m0 (r * r) * (m0 (r * r) - 1) + r * r * (g1 (r * r) * (150000000 / 100000000 - m0 (r * r)) + r * r * g2 (r * r) - g0 (r * r) * m1 (r * r)))
 exact t
def nu (s:ℝ):ℝ := (((1:ℝ)+((((50000000/100000000:ℝ)*(g0 s))*(m0 s))*((m0 s)-(1:ℝ))))+(s*((((g1 s)*((150000000/100000000:ℝ)-(m0 s)))+(s*(g2 s)))-((g0 s)*(m1 s)))))
lemma n115 {i r} (h:En (pt i) (pt (i+1)) r) : En (l115 i) (h115 i) ((g0 (r*r))*r) := by
 have t := emu (n92 h) h
 --> t : En (min (min (l92 i * pt i) (l92 i * pt (i + 1))) (min (h92 i * pt i) (h92 i * pt (i + 1)))) (max (max (l92 i * pt i) (l92 i * pt (i + 1))) (max (h92 i * pt i) (h92 i * pt (i + 1)))) (gl 0 (tt (r * r)) * p0 (r * r) * r)
 exact t
lemma n116 {i r} (h:En (pt i) (pt (i+1)) r) : En (l116 i) (h116 i) ((nu (r*r))+((g0 (r*r))*r)) := by
 have t := ea (n114 h) (n115 h)
 --> t : En (l114 i + l115 i) (h114 i + h115 i) (1 + 50000000 / 100000000 * g0 (r * r) * m0 (r * r) * (m0 (r * r) - 1) + r * r * (g1 (r * r) * (150000000 / 100000000 - m0 (r * r)) + r * r * g2 (r * r) - g0 (r * r) * m1 (r * r)) + g0 (r * r) * r)
 exact t

lemma dt (s) : HasDerivAt tt (-(10381569/100000000:ℝ)) s := (((hasDerivAt_id' s).const_sub _).const_mul _).congr_deriv (by ring)
lemma dg0 (s) : HasDerivAt g0 (g1 s) s := (((gd0 _).comp s (dt s)).mul (dp0 s)).congr_deriv (by simp only [g1,comp_apply];/-> ⊢ gl 2 (tt s) * -(10381569 / 100000000) * p0 s + gl 0 (tt s) * p1 s = gl 0 (tt s) * p1 s - 10381569 / 100000000 * gl 2 (tt s) * p0 s -/ ring)
lemma dg1 (s) : HasDerivAt g1 (g2 s) s := ((((gd0 _).comp s (dt s)).mul (dp1 s)).sub ((((gd 2 _).comp s (dt s)).const_mul (10381569/100000000:ℝ)).mul (dp0 s))).congr_deriv (by simp only [g2,comp_apply];push_cast;/-> ⊢ gl 2 (tt s) * -(10381569 / 100000000) * p1 s + gl 0 (tt s) * p2 s - (10381569 / 100000000 * ((gl 4 (tt s) - 2 * gl 3 (tt s)) * -(10381569 / 100000000)) * p0 s + 10381569 / 100000000 * gl 2 (tt s) * p1 s) = gl 0 (tt s) * p2 s - 2 * (10381569 / 100000000 * gl 2 (tt s)) * p1 s + 10381569 / 100000000 * (10381569 / 100000000 * (gl 4 (tt s) - 2 * gl 3 (tt s))) * p0 s -/ ring)
def w0 (s:ℝ) := (g0 s*m0 s-s*g1 s)/2
lemma ue (s) : uu g0 w0 m0 s=nu s/s := by
 have h : HasDerivAt w0 _ s := (((dg0 s).mul (dm0 s)).sub ((hasDerivAt_id' s).mul (dg1 s))).div_const 2
 --> h : HasDerivAt w0 ((g1 s * m0 s + g0 s * m1 s - (1 * g1 s + s * g2 s)) / 2) s
 rw [uu,h.deriv,w0,nu];/-> ⊢ (1 - (g0 s * m0 s - s * g1 s) / 2 - 2 * s * ((g1 s * m0 s + g0 s * m1 s - (1 * g1 s + s * g2 s)) / 2) + g0 s * m0 s ^ 2 / 2) / s = (1 + 50000000 / 100000000 * g0 s * m0 s * (m0 s - 1) + s * (g1 s * (150000000 / 100000000 - m0 s) + s * g2 s - g0 s * m1 s)) / s -/ ring
lemma out (s:ℝ) (h:5.29 ≤ s) : g0 s=0 ∧ g1 s=0 ∧ nu s=1 := by
 have : expNegInvGlue (tt s)=0 := expNegInvGlue.zero_of_nonpos (by unfold tt;/-> ⊢ 10381569 / 100000000 * (529000000 / 100000000 - s) ≤ 0 -/ linarith)
 simp [nu,g0,g1,g2,gl,this]
lemma cel {r:ℝ} (p:0≤r) (l:r<2.3) : ∃i<360000,En (pt i) (pt (i+1)) r := cell pt r (by simpa [pt]) _ (by simpa [pt])
lemma gpos (F:Facts) (y:Space) : 0≤g0 (‖y‖^2) := by
 rcases lt_or_ge ‖y‖ 2.3 with l|l
 --> l : ‖y‖ < 2.3
 · obtain ⟨i,a,h⟩ := cel (norm_nonneg y) l
   --> i : ℕ;  a : i < 360000;  h : En (pt i) (pt (i + 1)) ‖y‖
   rw [sq];/-> ⊢ 0 ≤ g0 (‖y‖ * ‖y‖) -/ exact mul_nonneg (by simp [gl,expNegInvGlue.nonneg]) ((F.1 i a).trans (n24 h).1)
 --> l : 2.3 ≤ ‖y‖
 · exact (out _ (by nlinarith)).1.ge
lemma one (F:Facts) (y:Space) (p:0<‖y-O‖) : ∃a<18001,uu g0 w0 m0 (‖y-O‖^2)+g0 (‖y-O‖^2)*att y≤U a ∧ (a<18000→G a≤g0 (‖y-O‖^2) ∧ ‖y-O‖≤RR a) := by
 have gp := gpos F (y-O)
 --> gp : 0 ≤ g0 (‖y - O‖ ^ 2)
 have A := atb y
 --> A : ∀ (r : ℝ), ‖y - O‖ ≤ r → r ≤ 2.31 → att y ≤ 1 / ‖y - O‖ + (5 / (2.362 - r) + 4 / (2.993 - r) + 1 / (3.91 - r) + 1 / (4.052 - r))
 obtain ⟨-,f2,f3,f4,f5,-,f7,-⟩ := F
 --> f2 : ∀ i < 360000, G (i / 20) ≤ 0 ∨ G (i / 20) ≤ l92 i
 --> f3 : ∀ i < 360000, pt (i + 1) ≤ RR (i / 20) ∧ pt (i + 1) ≤ 2.31
 --> f4 : ∀ i < 360000, h116 i ≤ yy i * l1 i ∧ h116 i ≤ yy i * h1 i;  f5 : 0.189036 ≤ U 18000
 --> f7 : ∀ i < 360000, 0 ≤ vv (pt (i + 1))
 generalize ‖y-O‖=r at *
 --> r : ℝ;  p : 0 < r;  gp : 0 ≤ g0 (r ^ 2)
 --> A : ∀ (r_1 : ℝ), r ≤ r_1 → r_1 ≤ 2.31 → att y ≤ 1 / r + (5 / (2.362 - r_1) + 4 / (2.993 - r_1) + 1 / (3.91 - r_1) + 1 / (4.052 - r_1))
 --> ⊢ ∃ a < 18001, uu g0 w0 m0 (r ^ 2) + g0 (r ^ 2) * att y ≤ U a ∧ (a < 18000 → G a ≤ g0 (r ^ 2) ∧ r ≤ RR a)
 rw [ue];rw [sq] at gp ⊢
 --> gp : 0 ≤ g0 (r * r)
 --> ⊢ ∃ a < 18001, nu (r * r) / (r * r) + g0 (r * r) * att y ≤ U a ∧ (a < 18000 → G a ≤ g0 (r * r) ∧ r ≤ RR a)
 rcases lt_or_ge r 2.3 with l|l
 --> l : r < 2.3
 · obtain ⟨i,a,h⟩ := cel p.le l
   --> i : ℕ;  a : i < 360000;  h : En (pt i) (pt (i + 1)) r
   refine ⟨i/20,by omega,?_,fun _=>⟨(f2 i a).elim (·.trans gp) (·.trans (n92 h).1),h.2.trans (f3 i a).1⟩⟩
   --> ⊢ nu (r * r) / (r * r) + g0 (r * r) * att y ≤ U (i / 20)
   have b : att y≤1/r+vv (pt (i+1)) := A _ h.2 (f3 i a).2
   have c : nu (r*r)+g0 (r*r)*r≤yy i*(r*r) := by
    refine (n116 h).2.trans ?_
    --> ⊢ h116 i ≤ yy i * (r * r)
    rcases le_total 0 (yy i) with s|s
    --> s : 0 ≤ yy i
    · exact (f4 i a).1.trans (mul_le_mul_of_nonneg_left (n1 h).1 s)
    --> s : yy i ≤ 0
    · exact (f4 i a).2.trans (mul_le_mul_of_nonpos_left (n1 h).2 s)
   have e : nu (r*r)/(r*r)+g0 (r*r)*(1/r)≤yy i := le_trans (le_of_eq (by field_simp)) ((div_le_iff₀ (by positivity)).2 c)
   have k : g0 (r*r)≤h92 i := (n92 h).2
   have := mul_le_mul_of_nonneg_right k (f7 i a)
   --> this : g0 (r * r) * vv (pt (i + 1)) ≤ h92 i * vv (pt (i + 1))
   grw [b];unfold yy at e;/-> e : nu (r * r) / (r * r) + g0 (r * r) * (1 / r) ≤ U (i / 20) - h92 i * vv (pt (i + 1))  ⊢ nu (r * r) / (r * r) + g0 (r * r) * (1 / r + vv (pt (i + 1))) ≤ U (i / 20) -/ linarith
 --> l : 2.3 ≤ r
 · have s : 5.29≤r*r := by nlinarith
   refine ⟨18000,by omega,le_trans ?_ f5,by simp⟩
   --> ⊢ nu (r * r) / (r * r) + g0 (r * r) * att y ≤ 0.189036
   simp only [out _ s,zero_mul,add_zero];rw [div_le_iff₀ (by positivity)];/-> ⊢ 1 ≤ 0.189036 * (r * r) -/ linarith
theorem main : Facts → Claim (0) ∧ ¬Claim (49.5011) := by
 intro F
 --> F : Facts
 have k := fin (by norm_num) (core (g:=g0) (w:=w0) (m:=m0) (by unfold Sm g0 p0 tt;fun_prop) (by unfold Sm w0 g0 g1 m0 p0 p1 tt;fun_prop) (gpos F) (fun s l=>by simp [(dg0 s).deriv,out s (by linarith)]) (fun s=>by rw [(dg0 s).deriv,w0]) 49.5 (fun x p pp=>by
  --> x : X;  p : ∀ (i : Fin 11), 0 < ‖x i - O‖;  pp : ∀ (i j : Fin 11), i ≠ j → 0 < ‖x i - x j‖
  --> ⊢ ∑ i, (uu g0 w0 m0 (‖x i - O‖ ^ 2) - g0 (‖x i - O‖ ^ 2) * vi i x) ≤ 49.5
  choose a al u b using fun i=>one F (x i) (p i)
  --> a : Fin 11 → ℕ;  al : ∀ (i : Fin 11), a i < 18001
  --> u : ∀ (i : Fin 11), uu g0 w0 m0 (‖x i - O‖ ^ 2) + g0 (‖x i - O‖ ^ 2) * att (x i) ≤ U (a i)
  --> b : ∀ (i : Fin 11), a i < 18000 → G (a i) ≤ g0 (‖x i - O‖ ^ 2) ∧ ‖x i - O‖ ≤ RR (a i)
  refine le_trans (Finset.sum_le_sum fun i _=>?_) (pairs (fun i=>U (a i)) (fun i=>g0 (‖x i-O‖^2)) (fun i=>HA (a i)) (fun i=>HB (a i)) (fun i j=>1/‖x i-x j‖) _ (by simp) fun i j n=>?_)
  --> i : Fin 11;  x✝ : i ∈ Finset.univ
  --> ⊢ uu g0 w0 m0 (‖x i - O‖ ^ 2) - g0 (‖x i - O‖ ^ 2) * vi i x ≤ U (a i) - g0 (‖x i - O‖ ^ 2) * ∑ j, 1 / ‖x i - x j‖
  · unfold vi;/-> ⊢ uu g0 w0 m0 (‖x i - O‖ ^ 2) - g0 (‖x i - O‖ ^ 2) * (∑ j, 1 / ‖x i - x j‖ - att (x i)) ≤ … -/ linarith [u i]
  --> i j : Fin 11;  n : i ≠ j
  --> ⊢ 5.5 * (U (a i) + HA (a i) ^ 2 + HB (a i) ^ 2 + (U (a j) + HA (a j) ^ 2 + HB (a j) ^ 2)) + 110 * (HA (a i) * HA (a j) + HB (a i) * HB (a j)) - 55 * (g0 (‖x i - O‖ ^ 2) * (1 / ‖x i - x j‖) + g0 (‖x j - O‖ ^ 2) * (1 / ‖x j - x i‖)) ≤ 49.5
  refine le_trans (sub_le_sub_left (mul_le_mul_of_nonneg_left ?_ (by norm_num)) _) (F.2.2.2.2.2.1 _ (al i) _ (al j))
  --> ⊢ (if a i < 18000 ∧ a j < 18000 then (G (a i) + G (a j)) / (RR (a i) + RR (a j)) else 0) ≤ … + …
  have gi := gpos F (x i-O)
  --> gi : 0 ≤ g0 (‖x i - O‖ ^ 2)
  have gj := gpos F (x j-O)
  --> gj : 0 ≤ g0 (‖x j - O‖ ^ 2)
  split_ifs with c
  swap;/-> c : ¬(a i < 18000 ∧ a j < 18000)  ⊢ 0 ≤ g0 (‖x i - O‖ ^ 2) * (1 / ‖x i - x j‖) + g0 (‖x j - O‖ ^ 2) * (1 / ‖x j - x i‖) -/ positivity
  --> c : a i < 18000 ∧ a j < 18000
  --> ⊢ (G (a i) + G (a j)) / (RR (a i) + RR (a j)) ≤ g0 (‖x i - O‖ ^ 2) * (1 / ‖x i - x j‖) + g0 (‖x j - O‖ ^ 2) * (1 / ‖x j - x i‖)
  rw [norm_sub_rev (x j) (x i),←add_mul,mul_one_div]
  --> ⊢ (G (a i) + G (a j)) / (RR (a i) + RR (a j)) ≤ (g0 (‖x i - O‖ ^ 2) + g0 (‖x j - O‖ ^ 2)) / ‖x i - x j‖
  refine div_le_div₀ (by positivity) (add_le_add (b i c.1).1 (b j c.2).1) (pp i j n) ?_
  --> ⊢ ‖x i - x j‖ ≤ RR (a i) + RR (a j)
  linarith [(b i c.1).2,(b j c.2).2,norm_sub_le_norm_sub_add_norm_sub (x i) O (x j),norm_sub_rev O (x j)]))
 --> k : 0 ≤ quantity ∧ quantity ≤ 49.5 + 1e-3
 exact ⟨k.1,fun h=>by unfold Claim at h;/-> h : 49.5011 ≤ quantity  ⊢ False -/ linarith [k.2]⟩
```
